# The shift of BeBH₂⁺ in a weak magnetic field: bounds proved in Lean

## Problem

I want rigorous lower and upper bounds on the change in the energy of the ion BeBH₂⁺ (SMILES [BeH][BH+]) when a magnetic field is switched on, in hartree. The field is uniform, along z, and of strength 0.017 in atomic units (one unit is 235,052 tesla). The change is the lowest energy with the field minus the lowest without it. In both, half of the spins point along z and half against it, so only the electrons' motion contributes. Otherwise the Hamiltonian is the nonrelativistic Coulomb one, with fixed point nuclei, and the energy includes their repulsion. The Lean file below gives their positions in bohr.

## Result

The exact value is between -3.9496 and 0.80741.

## The claim in Lean 4

```lean
import Mathlib

open MeasureTheory

abbrev Space := EuclideanSpace ℝ (Fin 3)

/-- `N` quantum particles: their masses, their potential energy, and a condition on their wave function. -/
structure Particles (N : ℕ) where
  mass : Fin N → ℝ
  potential : (Fin N → Space) → ℝ
  Allowed : ((Fin N → Space) → ℝ) → Prop

def Particles.IsState {N : ℕ} (S : Particles N) (ψ : (Fin N → Space) → ℝ) : Prop :=
  ContDiff ℝ (⊤ : ℕ∞) ψ ∧ HasCompactSupport ψ ∧ S.Allowed ψ ∧ ∫ x, ψ x ^ 2 = 1

noncomputable def kinetic {N : ℕ} (mass : Fin N → ℝ) (ψ : (Fin N → Space) → ℝ)
    (x : Fin N → Space) : ℝ :=
  ∑ i, ∑ k, fderiv ℝ ψ x (Pi.single i (EuclideanSpace.single k 1)) ^ 2 / (2 * mass i)

noncomputable def Particles.energy {N : ℕ} (S : Particles N) (ψ : (Fin N → Space) → ℝ) : ℝ :=
  ∫ x, (kinetic S.mass ψ x + S.potential x * ψ x ^ 2)

noncomputable def Particles.groundEnergy {N : ℕ} (S : Particles N) : ℝ :=
  sInf (S.energy '' {ψ | S.IsState ψ})

/-- The Pauli principle for electrons, of which the first `up` have spin up and the rest spin down. -/
def Pauli {N : ℕ} (up : ℕ) (ψ : (Fin N → Space) → ℝ) : Prop :=
  ∀ i j : Fin N, i ≠ j → (i.val < up ↔ j.val < up) → ∀ x, ψ (x ∘ Equiv.swap i j) = -ψ x

/-- The Coulomb energy of electrons at `x`, among nuclei given as (charge, position). -/
noncomputable def coulomb {N : ℕ} (nuclei : List (ℝ × Space)) (x : Fin N → Space) : ℝ :=
  ∑ i, ((∑ j ∈ Finset.Iio i, 1 / ‖x i - x j‖) - (nuclei.map fun n => n.1 / ‖x i - n.2‖).sum)

/-- The Coulomb repulsion of the nuclei, with each pair counted once. -/
noncomputable def nuclearRepulsion : List (ℝ × Space) → ℝ
  | [] => 0
  | n :: rest => (rest.map fun m => n.1 * m.1 / ‖n.2 - m.2‖).sum + nuclearRepulsion rest

/-- `N` electrons, `up` of them with spin up, among fixed nuclei. -/
noncomputable def molecule (N up : ℕ) (nuclei : List (ℝ × Space)) : Particles N where
  mass _ := 1
  potential x := coulomb nuclei x + nuclearRepulsion nuclei
  Allowed := Pauli up

/-- The same particles, with a further condition on their wave function. -/
def Particles.restrict {N : ℕ} (S : Particles N) (P : ((Fin N → Space) → ℝ) → Prop) : Particles N :=
  { S with Allowed := fun ψ => S.Allowed ψ ∧ P ψ }

/-- The same particles, with `V` added to their potential energy. -/
def Particles.perturb {N : ℕ} (S : Particles N) (V : (Fin N → Space) → ℝ) : Particles N :=
  { S with potential := fun x => S.potential x + V x }

/-- The energy levels, by the min-max principle. They are counted from 0, with multiplicity. -/
noncomputable def Particles.level {N : ℕ} (S : Particles N) (k : ℕ) : ℝ :=
  sInf {E | ∃ ψ : Fin (k + 1) → (Fin N → Space) → ℝ, ∀ c : Fin (k + 1) → ℝ, ∑ a, c a ^ 2 = 1 →
    S.IsState (∑ a, c a • ψ a) ∧ S.energy (∑ a, c a • ψ a) ≤ E}

noncomputable def mean {N : ℕ} (f ψ : (Fin N → Space) → ℝ) : ℝ :=
  ∫ x, f x * ψ x ^ 2

/-- The value of `A` in the ground state, or its least value if there are several: the lower limit of
`A ψ` as the energy of `ψ` tends to the lowest. -/
noncomputable def Particles.groundValue {N : ℕ} (S : Particles N) (A : ((Fin N → Space) → ℝ) → ℝ) : ℝ :=
  sSup {a | ∃ ε > 0, ∀ ψ, S.IsState ψ → S.energy ψ ≤ S.groundEnergy + ε → a ≤ A ψ}

/-- The lowest energy of particles of charge -1 in a magnetic field with vector potential `A`, without
their spins' energy. The wave function is complex. -/
noncomputable def Particles.magneticEnergy {N : ℕ} (S : Particles N) (A : Space → Space) : ℝ :=
  sInf {E | ∃ ψ : (Fin N → Space) → ℂ, ContDiff ℝ (⊤ : ℕ∞) ψ ∧ HasCompactSupport ψ ∧
    S.Allowed (fun x => (ψ x).re) ∧ S.Allowed (fun x => (ψ x).im) ∧ (∫ x, ‖ψ x‖ ^ 2) = 1 ∧
    E = ∫ x, ((∑ i, ∑ k, ‖fderiv ℝ ψ x (Pi.single i (EuclideanSpace.single k 1)) +
      Complex.I * (A (x i) k : ℝ) * ψ x‖ ^ 2 / (2 * S.mass i)) + S.potential x * ‖ψ x‖ ^ 2)}

/-- The lowest energy in a uniform field `B` along z, if `up` of the `N` electrons have spin along it. -/
noncomputable def energyInField (B : ℝ) (N up : ℕ) (nuclei : List (ℝ × Space)) : ℝ :=
  (molecule N up nuclei).magneticEnergy (fun r => !₂[-B * r 1 / 2, B * r 0 / 2, 0]) +
    B * ((up : ℝ) - (N : ℝ) / 2)

noncomputable def nuclei : List (ℝ × Space) :=
  [(4, !₂[-1.996, 0, 0]), (5, !₂[1.699, 0, 0]), (1, !₂[-4.46, 0, 0]),
   (1, !₂[3.947, 0, 0])]

noncomputable def quantity : ℝ :=
  energyInField 0.017 10 5 nuclei - (molecule 10 5 nuclei).groundEnergy

def Claim (bound : ℝ) : Prop :=
  bound ≤ quantity
```

No numerical facts are assumed, so `Facts` below is just `True`.

## Proof

Comments that start with `-->` or `/->` are Lean's own output: what is new in the first goal and its hypotheses before the next tactic, apart from very long entries. In them, … is a subterm that hasn't changed since that goal or hypothesis was last shown.

```lean
noncomputable section
set_option maxHeartbeats 1000000
open Finset Filter Topology
abbrev X := Fin 10 → Space
abbrev Sm {E F : Type} [NormedAddCommGroup E] [NormedSpace ℝ E] [NormedAddCommGroup F] [NormedSpace ℝ F] (f : E → F) := ContDiff ℝ (⊤:ℕ∞) f
lemma moll (f : ℝ → ℝ) (K : NNReal) (hf : LipschitzWith K f) (e : ℝ) (he : 0<e) :
 ∃ g : ℝ → ℝ, Sm g ∧ LipschitzWith K g ∧ ∀ x l u, (∀ y, dist y x<e → l ≤ f y ∧ f y ≤ u) → l ≤ g x ∧ g x ≤ u := by
 let b : ContDiffBump (0:ℝ) := ⟨e/2,e,by linarith,by linarith⟩
 have c := hf.continuous
 --> c : Continuous f
 have I (x:ℝ) : Integrable fun t => b.normed volume t*f (x-t) :=
  (b.continuous_normed.mul (by fun_prop)).integrable_of_hasCompactSupport b.hasCompactSupport_normed.mul_right
 have J (l:ℝ) : Integrable fun t => b.normed volume t*l := b.integrable_normed.mul_const l
 have E (l:ℝ) : ∫ t, b.normed volume t*l = l := by rw [integral_mul_const,b.integral_normed,one_mul]
 refine ⟨fun x => ∫ t, b.normed volume t*f (x-t),?_,?_,?_⟩
 --> ⊢ Sm fun x => ∫ (t : ℝ), b.normed volume t * f (x - t)
 · exact b.hasCompactSupport_normed.contDiff_convolution_left (ContinuousLinearMap.mul ℝ ℝ) b.contDiff_normed c.locallyIntegrable
 --> ⊢ LipschitzWith K fun x => ∫ (t : ℝ), b.normed volume t * f (x - t)
 · refine LipschitzWith.of_le_add_mul _ fun x y => ?_
   --> x y : ℝ
   --> ⊢ ∫ (t : ℝ), b.normed volume t * f (x - t) ≤ (∫ (t : ℝ), b.normed volume t * f (y - t)) + ↑K * dist x y
   rw [←E (K*dist x y),←integral_add (I _) (J _)]
   --> ⊢ … ≤ ∫ (a : ℝ), b.normed volume a * f (y - a) + b.normed volume a * (↑K * dist x y)
   refine integral_mono (I _) ((I _).add (J _)) fun t => ?_
   --> t : ℝ
   --> ⊢ b.normed volume t * f (x - t) ≤ b.normed volume t * f (y - t) + b.normed volume t * (↑K * dist x y)
   have := hf.le_add_mul (x-t) (y-t)
   --> this : f (x - t) ≤ f (y - t) + ↑K * dist (x - t) (y - t)
   rw [dist_sub_right] at this
   --> this : f (x - t) ≤ f (y - t) + ↑K * dist x y
   simp only [←mul_add]
   --> ⊢ b.normed volume t * f (x - t) ≤ b.normed volume t * (f (y - t) + ↑K * dist x y)
   exact mul_le_mul_of_nonneg_left this (b.nonneg_normed _)
 --> ⊢ ∀ (x l u : ℝ), … → l ≤ (fun x => ∫ (t : ℝ), b.normed volume t * f (x - t)) x ∧ (fun x => ∫ (t : ℝ), b.normed volume t * f (x - t)) x ≤ u
 · intro x l u h
   --> x l u : ℝ;  h : ∀ (y : ℝ), dist y x < e → l ≤ f y ∧ f y ≤ u
   have k (t) : b.normed volume t*l ≤ b.normed volume t*f (x-t) ∧ b.normed volume t*f (x-t) ≤ b.normed volume t*u := by
    by_cases z : b.normed volume t=0
    --> z : b.normed volume t = 0
    · simp [z]
    --> z : ¬b.normed volume t = 0
    have m : t∈Function.support (b.normed volume) := z
    rw [b.support_normed_eq] at m
    --> m : t ∈ Metric.ball 0 b.rOut
    have := h (x-t) (by simpa using m)
    --> this : l ≤ f (x - t) ∧ f (x - t) ≤ u
    exact ⟨mul_le_mul_of_nonneg_left this.1 (b.nonneg_normed _),mul_le_mul_of_nonneg_left this.2 (b.nonneg_normed _)⟩
   exact ⟨(E l).ge.trans (integral_mono (J _) (I _) fun t => (k t).1),(integral_mono (I _) (J _) fun t => (k t).2).trans (E u).le⟩
lemma wall (S : Set ℝ) (hS : S.Nonempty) (d:ℝ) (hd:0<d) : ∃ g:ℝ → ℝ, Sm g ∧ (∀ x,0 ≤ g x ∧ g x ≤ 1) ∧ (∀ x,|deriv g x| ≤ 2.0001/d) ∧ (∀ x∈S,∀ᶠ y in 𝓝 x,g y=0) ∧ ∀ x,g x≠1 → ∃ y∈S,dist x y<d/2 := by
 let K : NNReal := ⟨2.0001/d,by positivity⟩
 have l : LipschitzWith K fun x => 2.0001/d*(Metric.infDist x S-2*(d/1000000)) := by
  refine LipschitzWith.of_le_add_mul _ fun x y => ?_
  --> x y : ℝ  ⊢ … ≤ 2.0001 / d * (Metric.infDist y S - 2 * (d / 1000000)) + ↑K * dist x y
  change _ ≤ _+2.0001/d*_
  --> ⊢ … ≤ … + 2.0001 / d * dist x y
  rw [←mul_add]; gcongr
  --> ⊢ Metric.infDist x S - 2 * (d / 1000000) ≤ Metric.infDist y S - 2 * (d / 1000000) + dist x y
  linarith [Metric.infDist_le_infDist_add_dist (x:=x) (y:=y) (s:=S)]
 obtain ⟨g,a,b,c⟩ := moll _ K ((l.const_min 1).const_max 0) (d/1000000) (by positivity)
 --> g : ℝ → ℝ;  a : Sm g;  b : LipschitzWith K g
 --> c : ∀ (x l u : ℝ), (∀ (y : ℝ), dist y x < d / 1000000 → l ≤ max 0 (min 1 (2.0001 / d * (Metric.infDist y S - 2 * (d / 1000000)))) ∧ max 0 (min 1 (2.0001 / d * (Metric.infDist y S - 2 * (d / 1000000)))) ≤ u) → l ≤ g x ∧ g x ≤ u
 refine ⟨g,a,fun x => c x _ _ (by simp),fun x => norm_deriv_le_of_lipschitz b,?_,?_⟩
 --> ⊢ ∀ x ∈ S, ∀ᶠ (y : ℝ) in 𝓝 x, g y = 0
 · intro x hx
   --> x : ℝ;  hx : x ∈ S
   filter_upwards [Metric.ball_mem_nhds x (show 0<d/1000000 by positivity)] with y hy
   --> y : ℝ;  hy : y ∈ Metric.ball x (d / 1000000)
   refine le_antisymm_iff.2 (c y 0 0 fun z hz => ⟨by simp,max_le le_rfl (min_le_of_right_le ?_)⟩).symm
   --> z : ℝ;  hz : dist z y < d / 1000000  ⊢ 2.0001 / d * (Metric.infDist z S - 2 * (d / 1000000)) ≤ 0
   apply mul_nonpos_of_nonneg_of_nonpos (by positivity)
   --> ⊢ Metric.infDist z S - 2 * (d / 1000000) ≤ 0
   linarith [Metric.infDist_le_dist_of_mem (x:=z) hx,dist_triangle z y x,Metric.mem_ball.1 hy]
 --> ⊢ ∀ (x : ℝ), g x ≠ 1 → ∃ y ∈ S, dist x y < d / 2
 · intro x hx
   --> x : ℝ;  hx : g x ≠ 1
   rw [←Metric.infDist_lt_iff hS]
   --> ⊢ Metric.infDist x S < d / 2
   contrapose! hx
   --> hx : d / 2 ≤ Metric.infDist x S  ⊢ g x = 1
   refine le_antisymm_iff.2 (c x 1 1 fun z hz => ⟨le_max_of_le_right (le_min le_rfl ?_),by simp⟩).symm
   --> z : ℝ;  hz : dist z x < d / 1000000  ⊢ 1 ≤ 2.0001 / d * (Metric.infDist z S - 2 * (d / 1000000))
   rw [div_mul_eq_mul_div,le_div_iff₀ hd]
   --> ⊢ 1 * d ≤ 2.0001 * (Metric.infDist z S - 2 * (d / 1000000))
   linarith [Metric.infDist_le_infDist_add_dist (x:=x) (y:=z) (s:=S),dist_comm x z]
structure Grid (M:ℕ) (d:ℝ) where
 g : Fin M → ℝ → ℝ
 c : Fin M → ℝ → ℝ
 sm : ∀ a,ContDiff ℝ (⊤:ℕ∞) (g a)
 r : ∀ a y,g a y^2 ≤ 1
 loc : ∀ a x,(∀ᶠ y in 𝓝 x,g a y=0) ∨ ∀ᶠ y in 𝓝 x,c a y=c a x
 df : ∀ y,∑ a,(1-g a y^2) ≤ 1
 dr : ∀ y,∑ a,deriv (g a) y^2 ≤ (2.0001/d)^2
 m1 : ∀ y,|∑ a,(c a y-y)| ≤ d*M/2
 m0 : ∀ a y,|c a y-y| ≤ d*M/2
 m2 : ∀ y,∑ a,(c a y-y)^2 ≤ d^2*M*((M^2+2)/12)
lemma grid (M:ℕ) (hM:0<M) (d:ℝ) (hd:0<d) : Nonempty (Grid M d) := by
 choose g sm r dr z o using fun a:Fin M => wall (Set.range fun n:ℤ => d*(M*n-(a:ℕ))) (Set.range_nonempty _) d hd
 --> g : Fin M → ℝ → ℝ;  sm : ∀ (a : Fin M), Sm (g a);  r : ∀ (a : Fin M) (x : ℝ), 0 ≤ g a x ∧ g a x ≤ 1
 --> dr : ∀ (a : Fin M) (x : ℝ), |deriv (g a) x| ≤ 2.0001 / d
 --> z : ∀ (a : Fin M), ∀ x ∈ Set.range fun n => d * (↑M * ↑n - ↑↑a), ∀ᶠ (y : ℝ) in 𝓝 x, g a y = 0
 --> o : ∀ (a : Fin M) (x : ℝ), g a x ≠ 1 → ∃ y ∈ Set.range fun n => d * (↑M * ↑n - ↑↑a), dist x y < d / 2
 have inj (m:ℤ) (a b:Fin M) (h:(m+(a:ℕ))%M=(m+(b:ℕ))%M) : a=b := by
  have := Int.ModEq.add_left_cancel' m h
  --> this : ↑↑a ≡ ↑↑b [ZMOD ↑M]
  exact Fin.ext ((Int.natCast_modEq_iff.1 this).eq_of_lt_of_lt a.2 b.2)
 have un (y a b) (ha:g a y≠1) (hb:g b y≠1) : a=b := by
  obtain ⟨_,⟨n,rfl⟩,h⟩ := o a y ha
  --> n : ℤ;  h : dist y ((fun n => d * (↑M * ↑n - ↑↑a)) n) < d / 2
  obtain ⟨_,⟨m,rfl⟩,k⟩ := o b y hb
  --> m : ℤ;  k : dist y ((fun n => d * (↑M * ↑n - ↑↑b)) m) < d / 2
  simp only [Real.dist_eq,abs_lt] at h k
  --> h : -(d / 2) < y - d * (↑M * ↑n - ↑↑a) ∧ y - d * (↑M * ↑n - ↑↑a) < d / 2
  --> k : -(d / 2) < y - d * (↑M * ↑m - ↑↑b) ∧ y - d * (↑M * ↑m - ↑↑b) < d / 2
  have : |((M:ℝ)*n-(a:ℕ))-(M*m-(b:ℕ))|<1 := by rw [abs_lt]; /-> ⊢ -1 < ↑M * ↑n - ↑↑a - (↑M * ↑m - ↑↑b) ∧ ↑M * ↑n - ↑↑a - (↑M * ↑m - ↑↑b) < 1 -/ constructor <;> nlinarith
  have : |((M:ℤ)*n-(a:ℕ))-(M*m-(b:ℕ))|<1 := by exact_mod_cast this
  rw [Int.abs_lt_one_iff] at this
  --> this : ↑M * n - ↑↑a - (↑M * m - ↑↑b) = 0
  exact inj 0 a b (Int.modEq_iff_dvd.2 ⟨m-n,by linarith⟩)
 have one (y) (f:Fin M → ℝ) (C) (h:∀ a,f a ≤ C) (k:∀ a,g a y=1 → f a=0) : ∑ a,f a ≤ C := by
  have : ∃ a,∀ b,b≠a → g b y=1 := by
   by_cases e:∃ a,g a y≠1
   --> e : ∃ a, g a y ≠ 1
   · obtain ⟨a,e⟩ := e; /-> a : Fin M;  e : g a y ≠ 1 -/ exact ⟨a,fun b n => by_contra fun q => n (un y _ _ q e)⟩
   --> e : ¬∃ a, g a y ≠ 1
   · push Not at e; /-> e : ∀ (a : Fin M), g a y = 1 -/ exact ⟨⟨0,hM⟩,fun b _ => e b⟩
  obtain ⟨a,e⟩ := this
  --> a : Fin M;  e : ∀ (b : Fin M), b ≠ a → g b y = 1
  rw [Fintype.sum_eq_single a fun b n => k b (e b n)]; /-> ⊢ f a ≤ C -/ exact h a
 have Z : (0:ℤ)<M := by omega
 let p (y:ℝ) (a:Fin M) : Fin M := ⟨((⌊y/d⌋+(a:ℕ))%M).toNat,by have := Int.emod_lt_of_pos (⌊y/d⌋+(a:ℕ)) Z; /-> y : ℝ;  a : Fin M;  this : (⌊y / d⌋ + ↑↑a) % ↑M < ↑M  ⊢ ((⌊y / d⌋ + ↑↑a) % ↑M).toNat < M -/ omega⟩
 have pe (y a) : ((p y a:ℕ):ℤ)=(⌊y/d⌋+(a:ℕ))%M := Int.toNat_of_nonneg (Int.emod_nonneg _ Z.ne')
 have pb (y) : (p y).Bijective := Finite.injective_iff_bijective.1 fun a b h => inj ⌊y/d⌋ a b (by rw [←pe,←pe,h])
 let c (a:Fin M) (y:ℝ) : ℝ := d*(M*⌊(y/d+(a:ℕ))/M⌋-(a:ℕ)+M/2)
 have ce (a y) : c a y-y=d*(M/2-Int.fract (y/d)-(p y a:ℕ)) := by
  have := congrArg (Int.cast (R:=ℝ)) (pe y a)
  --> this : ↑↑↑(p y a) = ↑((⌊y / d⌋ + ↑↑a) % ↑M)
  rw [Int.emod_def] at this; push_cast at this
  --> this : ↑↑(p y a) = ↑⌊y / d⌋ + ↑↑a - ↑M * ↑((⌊y / d⌋ + ↑↑a) / ↑M)
  simp only [c,this,Int.floor_div_natCast,Int.floor_add_natCast,Int.fract]
  --> ⊢ d * (↑M * ↑((⌊y / d⌋ + ↑↑a) / ↑M) - ↑↑a + ↑M / 2) - y = d * (↑M / 2 - (y / d - ↑⌊y / d⌋) - (↑⌊y / d⌋ + ↑↑a - ↑M * ↑((⌊y / d⌋ + ↑↑a) / ↑M)))
  field_simp; /-> ⊢ d * ((↑M * ↑((⌊y / d⌋ + ↑↑a) / ↑M) - ↑↑a) * 2 + ↑M) - y * 2 = d * ↑M - 2 * (y - d * ↑⌊y / d⌋) - d * 2 * … -/ ring
 have s1 (t:ℝ) (n:ℕ) : ∑ a:Fin n,d*(t-(a:ℕ))=d*n*(t-(n-1)/2) := by
  induction n with
  --> ⊢ ∑ a, d * (t - ↑↑a) = d * ↑0 * (t - (↑0 - 1) / 2)
  | zero => simp
  --> h : ∑ a, d * (t - ↑↑a) = d * ↑n * (t - (↑n - 1) / 2)
  --> ⊢ ∑ a, d * (t - ↑↑a) = d * ↑(n + 1) * (t - (↑(n + 1) - 1) / 2)
  | succ n h => simp [Fin.sum_univ_castSucc,h]; /-> ⊢ d * ↑n * (t - (↑n - 1) / 2) + d * (t - ↑n) = d * (↑n + 1) * (t - ↑n / 2) -/ ring
 have s2 (t:ℝ) (n:ℕ) : ∑ a:Fin n,(d*(t-(a:ℕ)))^2=d^2*n*((t-(n-1)/2)^2+(n^2-1)/12) := by
  induction n with
  --> ⊢ ∑ a, (d * (t - ↑↑a)) ^ 2 = d ^ 2 * ↑0 * ((t - (↑0 - 1) / 2) ^ 2 + (↑0 ^ 2 - 1) / 12)
  | zero => simp
  --> h : ∑ a, (d * (t - ↑↑a)) ^ 2 = d ^ 2 * ↑n * ((t - (↑n - 1) / 2) ^ 2 + (↑n ^ 2 - 1) / 12)
  --> ⊢ ∑ a, (d * (t - ↑↑a)) ^ 2 = d ^ 2 * ↑(n + 1) * ((t - (↑(n + 1) - 1) / 2) ^ 2 + (↑(n + 1) ^ 2 - 1) / 12)
  | succ n h => simp [Fin.sum_univ_castSucc,h]; /-> ⊢ d ^ 2 * ↑n * ((t - (↑n - 1) / 2) ^ 2 + (↑n ^ 2 - 1) / 12) + (d * (t - ↑n)) ^ 2 = d ^ 2 * (↑n + 1) * ((t - ↑n / 2) ^ 2 + ((↑n + 1) ^ 2 - 1) / 12) -/ ring
 have f0 (y:ℝ) := Int.fract_nonneg (y/d)
 --> f0 : ∀ (y : ℝ), 0 ≤ Int.fract (y / d)
 have f1 (y:ℝ) := Int.fract_lt_one (y/d)
 --> f1 : ∀ (y : ℝ), Int.fract (y / d) < 1
 refine ⟨g,c,sm,fun a y => by nlinarith [r a y],?_,?_,?_,?_,?_,?_⟩
 --> ⊢ ∀ (a : Fin M) (x : ℝ), (∀ᶠ (y : ℝ) in 𝓝 x, g a y = 0) ∨ ∀ᶠ (y : ℝ) in 𝓝 x, c a y = c a x
 · intro a x
   --> a : Fin M;  x : ℝ
   rcases (Int.floor_le ((x/d+(a:ℕ))/M)).eq_or_lt with h|h
   --> h : ↑⌊(x / d + ↑↑a) / ↑M⌋ = (x / d + ↑↑a) / ↑M
   · refine .inl (z a x ⟨⌊(x/d+(a:ℕ))/M⌋,?_⟩)
     --> ⊢ (fun n => d * (↑M * ↑n - ↑↑a)) ⌊(x / d + ↑↑a) / ↑M⌋ = x
     simp only [h]; field_simp; /-> ⊢ x + d * ↑↑a - d * ↑↑a = x -/ ring
   --> h : ↑⌊(x / d + ↑↑a) / ↑M⌋ < (x / d + ↑↑a) / ↑M
   · right
     --> ⊢ ∀ᶠ (y : ℝ) in 𝓝 x, c a y = c a x
     have k : Continuous fun y:ℝ => (y/d+(a:ℕ))/M := by fun_prop
     filter_upwards [(k.tendsto x).eventually (Ioo_mem_nhds h (Int.lt_floor_add_one _))] with y hy
     --> y : ℝ
     --> hy : ↑⌊(x / d + ↑↑a) / ↑M⌋ < (y / d + ↑↑a) / ↑M ∧ (y / d + ↑↑a) / ↑M < ↑⌊(x / d + ↑↑a) / ↑M⌋ + 1
     simp only [c,Int.floor_eq_iff.2 ⟨hy.1.le,hy.2⟩]
 --> ⊢ ∀ (y : ℝ), ∑ a, (1 - g a y ^ 2) ≤ 1
 · exact fun y => one y _ _ (fun a => by nlinarith) fun a h => by simp [h]
 --> ⊢ ∀ (y : ℝ), ∑ a, deriv (g a) y ^ 2 ≤ (2.0001 / d) ^ 2
 · refine fun y => one y _ _ (fun a => sq_le_sq.2 ((dr a y).trans (le_abs_self _))) fun a h => ?_
   --> y : ℝ;  a : Fin M;  h : g a y = 1  ⊢ deriv (g a) y ^ 2 = 0
   have : IsLocalMax (g a) y := Eventually.of_forall fun t => (r a t).2.trans h.ge
   simp [this.deriv_eq_zero]
 --> ⊢ ∀ (y : ℝ), |∑ a, (c a y - y)| ≤ d * ↑M / 2
 · intro y; simp only [ce]
   --> y : ℝ  ⊢ |∑ x, d * (↑M / 2 - Int.fract (y / d) - ↑↑(p y x))| ≤ d * ↑M / 2
   rw [(pb y).sum_comp fun a => d*(M/2-Int.fract (y/d)-(a:ℕ)),s1,abs_le]
   --> ⊢ -(d * ↑M / 2) ≤ d * ↑M * (↑M / 2 - Int.fract (y / d) - (↑M - 1) / 2) ∧ d * ↑M * (↑M / 2 - Int.fract (y / d) - (↑M - 1) / 2) ≤ d * ↑M / 2
   have : 0<d*M := by positivity
   constructor <;> nlinarith [f0 y,f1 y]
 --> ⊢ ∀ (a : Fin M) (y : ℝ), |c a y - y| ≤ d * ↑M / 2
 · intro a y
   --> a : Fin M;  y : ℝ
   have : ((p y a:ℕ):ℝ)+1 ≤ M := by exact_mod_cast (p y a).2
   have : (0:ℝ) ≤ (p y a:ℕ) := by positivity
   rw [ce,abs_le]; /-> ⊢ -(d * ↑M / 2) ≤ d * (↑M / 2 - Int.fract (y / d) - ↑↑(p y a)) ∧ d * (↑M / 2 - Int.fract (y / d) - ↑↑(p y a)) ≤ d * ↑M / 2 -/ constructor <;> nlinarith [f0 y,f1 y]
 --> ⊢ ∀ (y : ℝ), ∑ a, (c a y - y) ^ 2 ≤ d ^ 2 * ↑M * ((↑M ^ 2 + 2) / 12)
 · intro y; simp only [ce]
   --> y : ℝ  ⊢ ∑ x, (d * (↑M / 2 - Int.fract (y / d) - ↑↑(p y x))) ^ 2 ≤ d ^ 2 * ↑M * ((↑M ^ 2 + 2) / 12)
   rw [(pb y).sum_comp fun a => (d*(M/2-Int.fract (y/d)-(a:ℕ)))^2,s2]
   --> ⊢ d ^ 2 * ↑M * ((↑M / 2 - Int.fract (y / d) - (↑M - 1) / 2) ^ 2 + (↑M ^ 2 - 1) / 12) ≤ d ^ 2 * ↑M * ((↑M ^ 2 + 2) / 12)
   apply mul_le_mul_of_nonneg_left _ (by positivity)
   --> ⊢ (↑M / 2 - Int.fract (y / d) - (↑M - 1) / 2) ^ 2 + (↑M ^ 2 - 1) / 12 ≤ (↑M ^ 2 + 2) / 12
   nlinarith [f0 y,f1 y]
def ev (i:Fin 10) (k:Fin 3) : X := Pi.single i (EuclideanSpace.single k 1)
lemma line {F:Type} [NormedAddCommGroup F] [NormedSpace ℝ F] {f:X → F} (h:Sm f) (x v:X) : HasDerivAt (fun t:ℝ => f (x+t•v)) (fderiv ℝ f x v) 0 :=
 (h.differentiable (by simp) x).hasFDerivAt.hasLineDerivAt v
lemma co (x v:X) (i k) : HasDerivAt (fun t:ℝ => (x+t•v) i k) (v i k) 0 := by
 simpa using ((hasDerivAt_id (0:ℝ)).mul_const (v i k)).const_add (x i k)
lemma eva (i k j l) : ev i k j l=if j=i then (if l=k then 1 else 0) else 0 := by
 by_cases h:j=i <;> simp [ev,h]
@[fun_prop] lemma cos' (i k) : ContDiff ℝ (⊤:ℕ∞) fun x:X => x i k := by fun_prop
namespace Grid
variable {M:ℕ} {d:ℝ} (G:Grid M d)
def w (a) (x:X) := ∏ i,G.g a (x i 1)
def Z (x:X) := ∑ a,G.w a x^2
lemma p1 (a) (x:X) (s:Finset (Fin 10)) : (∏ i∈s,G.g a (x i 1))^2 ≤ 1 := by
 rw [←prod_pow]; /-> ⊢ ∏ x_1 ∈ s, G.g a ((x x_1).ofLp 1) ^ 2 ≤ 1 -/ exact prod_le_one (fun _ _ => sq_nonneg _) fun _ _ => G.r _ _
lemma Zl (x) : (M:ℝ)-10 ≤ G.Z x := by
 have h (a) (s:Finset (Fin 10)) : 1-(∏ i∈s,G.g a (x i 1))^2 ≤ ∑ i∈s,(1-G.g a (x i 1)^2) := by
  induction s using Finset.induction with
  --> ⊢ 1 - (∏ i ∈ ∅, G.g a ((x i).ofLp 1)) ^ 2 ≤ ∑ i ∈ ∅, (1 - G.g a ((x i).ofLp 1) ^ 2)
  | empty => simp
  --> i : Fin 10;  n : i ∉ s
  --> h : 1 - (∏ i ∈ s, G.g a ((x i).ofLp 1)) ^ 2 ≤ ∑ i ∈ s, (1 - G.g a ((x i).ofLp 1) ^ 2)
  --> ⊢ 1 - (∏ i ∈ insert i s, G.g a ((x i).ofLp 1)) ^ 2 ≤ ∑ i ∈ insert i s, (1 - G.g a ((x i).ofLp 1) ^ 2)
  | insert i s n h => rw [prod_insert n,sum_insert n]; /-> ⊢ 1 - (G.g a ((x i).ofLp 1) * ∏ x_1 ∈ s, G.g a ((x x_1).ofLp 1)) ^ 2 ≤ 1 - G.g a ((x i).ofLp 1) ^ 2 + ∑ x_1 ∈ s, (1 - G.g a ((x x_1).ofLp 1) ^ 2) -/ nlinarith [G.p1 a x s,G.r a (x i 1)]
 have := (sum_le_sum fun a (_:a∈univ) => h a univ).trans (sum_comm.le.trans (sum_le_sum fun i _ => G.df (x i 1)))
 --> this : ∑ i, (1 - (∏ i_1, G.g i ((x i_1).ofLp 1)) ^ 2) ≤ ∑ i, 1
 simp at this; unfold Z w; /-> this : ↑M ≤ 10 + ∑ x_1, (∏ x_2, G.g x_1 ((x x_2).ofLp 1)) ^ 2  ⊢ ↑M - 10 ≤ ∑ a, (∏ i, G.g a ((x i).ofLp 1)) ^ 2 -/ linarith
lemma ws (a) : Sm (G.w a) := contDiff_prod fun i _ => (G.sm a).comp (cos' i 1)
lemma wd (x i k) : ∑ a,fderiv ℝ (G.w a) x (ev i k)^2 ≤ if k=1 then (2.0001/d)^2 else 0 := by
 have h (a) := (line (G.ws a) x (ev i k)).unique (HasDerivAt.fun_finset_prod (u:=univ) fun j _ => ((G.sm a).differentiable (by simp) _).hasDerivAt.comp 0 (co x (ev i k) j 1))
 --> h : ∀ (a : Fin M), (fderiv ℝ (G.w a) x) (ev i k) = ∑ i_1, (∏ j ∈ univ.erase i_1, G.g a (((x + 0 • ev i k) j).ofLp 1)) • (deriv (G.g a) (((x + 0 • ev i k) i_1).ofLp 1) * (ev i k i_1).ofLp 1)
 simp only [h]
 --> ⊢ ∑ x_1, (∑ x_2, (∏ x_3 ∈ univ.erase x_2, G.g x_1 (((x + 0 • ev i k) x_3).ofLp 1)) • (deriv (G.g x_1) (((x + 0 • ev i k) x_2).ofLp 1) * (ev i k x_2).ofLp 1)) ^ 2 ≤ …
 by_cases e:k=1
 --> e : k = 1
 · simp [eva,e]
   --> ⊢ ∑ x_1, ((∏ x_2 ∈ univ.erase i, G.g x_1 ((x x_2).ofLp 1)) * deriv (G.g x_1) ((x i).ofLp 1)) ^ 2 ≤ (2.0001 / d) ^ 2
   refine le_trans (sum_le_sum fun a _ => ?_) (G.dr (x i 1))
   --> a : Fin M;  x✝ : a ∈ univ
   --> ⊢ ((∏ x_1 ∈ univ.erase i, G.g a ((x x_1).ofLp 1)) * deriv (G.g a) ((x i).ofLp 1)) ^ 2 ≤ deriv (G.g a) ((x i).ofLp 1) ^ 2
   rw [mul_pow]; /-> ⊢ … ^ 2 * deriv (G.g a) ((x i).ofLp 1) ^ 2 ≤ deriv (G.g a) ((x i).ofLp 1) ^ 2 -/ exact mul_le_of_le_one_left (sq_nonneg _) (G.p1 _ _ _)
 --> e : ¬k = 1
 · simp [eva,e,Ne.symm e]
def u (a x) := G.w a x/√(G.Z x)
def th (s:ℝ) (a:Fin M) (z x:X) : ℝ := ∑ i,s*(x i 0*(G.c a (z i 1)-x i 1/2))
def F0 (s:ℝ) (a:Fin M) (z x:X) : ℂ := G.u a x*Complex.exp (G.th s a z x*Complex.I)
def F (s a x) := G.F0 s a x x
lemma Fe (s a x) : G.F s a=ᶠ[𝓝 x] G.F0 s a x := by
 by_cases h:∃ i,∀ᶠ y in 𝓝 (x i 1),G.g a y=0
 --> h : ∃ i, ∀ᶠ (y : ℝ) in 𝓝 ((x i).ofLp 1), G.g a y = 0
 · obtain ⟨i,h⟩ := h
   --> i : Fin 10;  h : ∀ᶠ (y : ℝ) in 𝓝 ((x i).ofLp 1), G.g a y = 0
   filter_upwards [((cos' i 1).continuous.tendsto x).eventually h] with y hy
   --> y : X;  hy : G.g a ((y i).ofLp 1) = 0  ⊢ G.F s a y = G.F0 s a x y
   have : G.w a y=0 := prod_eq_zero (mem_univ i) hy
   simp [F,F0,u,this]
 --> h : ¬∃ i, ∀ᶠ (y : ℝ) in 𝓝 ((x i).ofLp 1), G.g a y = 0
 · filter_upwards [eventually_all.2 fun i => ((cos' i 1).continuous.tendsto x).eventually ((G.loc a _).resolve_left fun k => h ⟨i,k⟩)] with y hy
   --> y : X;  hy : ∀ (i : Fin 10), G.c a ((y i).ofLp 1) = G.c a ((x i).ofLp 1)  ⊢ G.F s a y = G.F0 s a x y
   simp only [F,F0,th,hy]
lemma Fp (s a) (x:X) (p:Equiv.Perm (Fin 10)) : G.F s a (x∘p)=G.F s a x := by
 have h (a) : G.w a (x∘p)=G.w a x := Equiv.prod_comp p fun i => G.g a (x i 1)
 have k : G.th s a (x∘p) (x∘p)=G.th s a x x := Equiv.sum_comp p fun i => s*(x i 0*(G.c a (x i 1)-x i 1/2))
 simp only [F,F0,u,Z,h,k]
variable (H:(0:ℝ)<M-10)
include H
lemma Zp (x) : 0<G.Z x := H.trans_le (G.Zl x)
lemma ns : Sm fun x => √(G.Z x) := (ContDiff.sum fun a _ => (G.ws a).pow 2).sqrt fun x => (G.Zp H x).ne'
lemma us (a) : Sm (G.u a) := (G.ws a).div (G.ns H) fun x => (Real.sqrt_pos.2 (G.Zp H x)).ne'
lemma u2 (a x) : G.u a x^2=G.w a x^2/G.Z x := by rw [u,div_pow,Real.sq_sqrt (G.Zp H x).le]
lemma u1 (x) : ∑ a,G.u a x^2=1 := by simp only [G.u2 H,←sum_div]; /-> ⊢ (∑ i, G.w i x ^ 2) / G.Z x = 1 -/ exact div_self (G.Zp H x).ne'
lemma u0 (x v) : ∑ a,G.u a x*fderiv ℝ (G.u a) x v=0 := by
 have h := HasDerivAt.fun_sum (u:=univ) fun a _ => (line (G.us H a) x v).fun_pow 2
 --> h : HasDerivAt (fun y => ∑ i, G.u i (x + y • v) ^ 2) (∑ i, ↑2 * G.u i (x + 0 • v) ^ (2 - 1) * (fderiv ℝ (G.u i) x) v) 0
 simp only [G.u1 H] at h
 --> h : HasDerivAt (fun y => 1) (∑ i, ↑2 * G.u i (x + 0 • v) ^ (2 - 1) * (fderiv ℝ (G.u i) x) v) 0
 simpa [mul_assoc,←mul_sum] using h.unique (hasDerivAt_const _ _)
lemma ud (x i k) : ∑ a,fderiv ℝ (G.u a) x (ev i k)^2 ≤ (if k=1 then (2.0001/d)^2 else 0)/(M-10) := by
 rw [le_div_iff₀ H]; refine le_trans ?_ (G.wd x i k)
 --> ⊢ (∑ a, (fderiv ℝ (G.u a) x) (ev i k) ^ 2) * (↑M - 10) ≤ ∑ a, (fderiv ℝ (G.w a) x) (ev i k) ^ 2
 generalize ev i k=v
 --> v : X  ⊢ (∑ a, (fderiv ℝ (G.u a) x) v ^ 2) * (↑M - 10) ≤ ∑ a, (fderiv ℝ (G.w a) x) v ^ 2
 let n := fderiv ℝ (fun x => √(G.Z x)) x v
 have h (a) : fderiv ℝ (G.w a) x v^2=fderiv ℝ (G.u a) x v^2*√(G.Z x)^2+G.u a x*fderiv ℝ (G.u a) x v*(2*n*√(G.Z x))+G.u a x^2*n^2 := by
  have h := (line (G.us H a) x v).fun_mul (line (G.ns H) x v)
  --> h : HasDerivAt (fun i => G.u a (x + i • v) * √(G.Z (x + i • v))) ((fderiv ℝ (G.u a) x) v * √(G.Z (x + 0 • v)) + G.u a (x + 0 • v) * (fderiv ℝ (fun x => √(G.Z x)) x) v) 0
  have e (y) : G.u a y*√(G.Z y)=G.w a y := div_mul_cancel₀ _ (Real.sqrt_pos.2 (G.Zp H y)).ne'
  simp only [e,zero_smul,add_zero] at h
  --> h : HasDerivAt (fun i => G.w a (x + i • v)) ((fderiv ℝ (G.u a) x) v * √(G.Z x) + G.u a x * (fderiv ℝ (fun x => √(G.Z x)) x) v) 0
  rw [(line (G.ws a) x v).unique h]; /-> ⊢ ((fderiv ℝ (G.u a) x) v * √(G.Z x) + G.u a x * (fderiv ℝ (fun x => √(G.Z x)) x) v) ^ 2 = … -/ ring
 simp only [h,sum_add_distrib,←sum_mul,G.u0 H,G.u1 H,Real.sq_sqrt (G.Zp H x).le]
 --> ⊢ … ≤ (∑ a, (fderiv ℝ (G.u a) x) v ^ 2) * G.Z x + 0 * (2 * n * √(G.Z x)) + 1 * n ^ 2
 have : 0 ≤ ∑ a,fderiv ℝ (G.u a) x v^2 := by positivity
 nlinarith [G.Zl x,sq_nonneg n]
lemma um2 (x y) : ∑ a,G.u a x^2*(G.c a y-y)^2 ≤ d^2*M*((M^2+2)/12)/(M-10) := by
 simp only [G.u2 H,div_mul_eq_mul_div,←sum_div]
 --> ⊢ (∑ i, G.w i x ^ 2 * (G.c i y - y) ^ 2) / G.Z x ≤ d ^ 2 * ↑M * ((↑M ^ 2 + 2) / 12) / (↑M - 10)
 exact div_le_div₀ (by positivity) ((sum_le_sum fun a _ => mul_le_of_le_one_left (sq_nonneg _) (G.p1 _ _ _)).trans (G.m2 y)) H (G.Zl x)
lemma um1 (x y) : |∑ a,G.u a x^2*(G.c a y-y)| ≤ 11*(d*M/2)/(M-10) := by
 simp only [G.u2 H,div_mul_eq_mul_div,←sum_div]
 --> ⊢ |(∑ i, G.w i x ^ 2 * (G.c i y - y)) / G.Z x| ≤ 11 * (d * ↑M / 2) / (↑M - 10)
 have p := (abs_nonneg _).trans (G.m1 y)
 --> p : 0 ≤ d * ↑M / 2
 rw [abs_div,abs_of_pos (G.Zp H x)]
 --> ⊢ |∑ i, G.w i x ^ 2 * (G.c i y - y)| / G.Z x ≤ 11 * (d * ↑M / 2) / (↑M - 10)
 refine div_le_div₀ (by linarith) ?_ H (G.Zl x)
 --> ⊢ |∑ i, G.w i x ^ 2 * (G.c i y - y)| ≤ 11 * (d * ↑M / 2)
 have h : |∑ a,(1-G.w a x^2)*(G.c a y-y)| ≤ ∑ a,(1-G.w a x^2)*(d*M/2) := (abs_sum_le_sum_abs _ _).trans (sum_le_sum fun a _ => by
  --> a : Fin M;  x✝ : a ∈ univ  ⊢ |(1 - G.w a x ^ 2) * (G.c a y - y)| ≤ (1 - G.w a x ^ 2) * (d * ↑M / 2)
  have q : 0 ≤ 1-G.w a x^2 := sub_nonneg.2 (G.p1 _ _ _)
  rw [abs_mul,abs_of_nonneg q]; /-> ⊢ (1 - G.w a x ^ 2) * |G.c a y - y| ≤ (1 - G.w a x ^ 2) * (d * ↑M / 2) -/ exact mul_le_mul_of_nonneg_left (G.m0 _ _) q)
 have e : ∑ a,(1-G.w a x^2)=M-G.Z x := by simp [Z]
 rw [←sum_mul,e] at h
 --> h : |∑ a, (1 - G.w a x ^ 2) * (G.c a y - y)| ≤ (↑M - G.Z x) * (d * ↑M / 2)
 simp only [one_sub_mul] at h
 --> h : |∑ x_1, (G.c x_1 y - y - G.w x_1 x ^ 2 * (G.c x_1 y - y))| ≤ (↑M - G.Z x) * (d * ↑M / 2)
 rw [sum_sub_distrib] at h
 --> h : |∑ x, (G.c x y - y) - ∑ x_1, G.w x_1 x ^ 2 * (G.c x_1 y - y)| ≤ (↑M - G.Z x) * (d * ↑M / 2)
 have k := G.m1 y
 --> k : |∑ a, (G.c a y - y)| ≤ d * ↑M / 2
 rw [abs_le] at *
 --> h : -((↑M - G.Z x) * (d * ↑M / 2)) ≤ … ∧ ∑ x, (G.c x y - y) - ∑ x_1, G.w x_1 x ^ 2 * (G.c x_1 y - y) ≤ (↑M - G.Z x) * (d * ↑M / 2)
 --> k : -(d * ↑M / 2) ≤ ∑ a, (G.c a y - y) ∧ ∑ a, (G.c a y - y) ≤ d * ↑M / 2
 --> ⊢ -(11 * (d * ↑M / 2)) ≤ ∑ i, G.w i x ^ 2 * (G.c i y - y) ∧ ∑ i, G.w i x ^ 2 * (G.c i y - y) ≤ 11 * (d * ↑M / 2)
 constructor <;> nlinarith [G.Zl x]
lemma Fs (s a) : Sm (G.F s a) := by
 refine contDiff_iff_contDiffAt.2 fun x => ContDiffAt.congr_of_eventuallyEq (ContDiff.contDiffAt ?_) (G.Fe s a x)
 --> x : X  ⊢ ContDiff ℝ (↑⊤) (G.F0 s a x)
 have : Sm (G.th s a x) := by unfold Sm th; /-> ⊢ ContDiff ℝ ↑⊤ fun x_1 => ∑ i, s * ((x_1 i).ofLp 0 * (G.c a ((x i).ofLp 1) - (x_1 i).ofLp 1 / 2)) -/ fun_prop
 exact (Complex.ofRealCLM.contDiff.comp (G.us H a)).mul ((Complex.ofRealCLM.contDiff.comp this).mul contDiff_const).cexp
lemma Fn (s x) (z:ℂ) : ∑ a,‖G.F s a x*z‖^2=‖z‖^2 := by
 simp [F,F0,mul_pow,←sum_mul,G.u1 H]
end Grid
def Av (b:ℝ) (r:Space) : Space := !₂[-b*r 1/2,b*r 0/2,0]
def D (b:ℝ) (f:X → ℂ) (i:Fin 10) (k:Fin 3) (x:X) : ℂ := fderiv ℝ f x (ev i k)+Complex.I*(Av b (x i) k:ℝ)*f x
def JJ (z w:ℂ) := z.re*w.im-z.im*w.re
lemma nsq (z:ℂ) : ‖z‖^2=z.re^2+z.im^2 := by rw [Complex.sq_norm,Complex.normSq_apply]; ring
lemma Grid.key {M d} (G:Grid M d) (H:(0:ℝ)<M-10) (b s) {f:X → ℂ} (hf:Sm f) (i k x) :
 ∑ a,‖D (b+s) (fun x => G.F s a x*f x) i k x‖^2=‖D b f i k x‖^2+(∑ a,fderiv ℝ (G.u a) x (ev i k)^2)*‖f x‖^2+
 if k=0 then (∑ a,G.u a x^2*(G.c a (x i 1)-x i 1)^2)*(s^2*‖f x‖^2)+(∑ a,G.u a x^2*(G.c a (x i 1)-x i 1))*(2*s*JJ (f x) (D b f i k x)) else 0 := by
 let t : ℝ := if k=0 then s else 0
 have h (a) : D (b+s) (fun x => G.F s a x*f x) i k x=Complex.exp (G.th s a x x*Complex.I)*((fderiv ℝ (G.u a) x (ev i k):ℝ)*f x+G.u a x*(D b f i k x+Complex.I*t*(G.c a (x i 1)-x i 1)*f x)) := by
  have T : HasDerivAt (fun t:ℝ => G.th s a x (x+t•ev i k)) _ 0 := HasDerivAt.fun_sum (u:=univ) fun j _ => ((co x (ev i k) j 0).fun_mul (((co x (ev i k) j 1).div_const 2).const_sub (G.c a (x j 1)))).const_mul s
  --> T : HasDerivAt (fun t => G.th s a x (x + t • ev i k)) (∑ i_1, s * ((ev i k i_1).ofLp 0 * (G.c a ((x i_1).ofLp 1) - ((x + 0 • ev i k) i_1).ofLp 1 / 2) + ((x + 0 • ev i k) i_1).ofLp 0 * -((ev i k i_1).ofLp 1 / 2))) 0
  have U : HasLineDerivAt ℝ (G.F0 s a x) _ x (ev i k) := (line (G.us H a) x (ev i k)).ofReal_comp.fun_mul (T.ofReal_comp.mul_const Complex.I).cexp
  --> U : HasLineDerivAt ℝ (G.F0 s a x) (↑((fderiv ℝ (G.u a) x) (ev i k)) * Complex.exp (↑(G.th s a x (x + 0 • ev i k)) * Complex.I) + ↑(G.u a (x + 0 • ev i k)) * (Complex.exp (↑(G.th s a x (x + 0 • ev i k)) * Complex.I) * (↑(∑ i_1, s * ((ev i k i_1).ofLp 0 * (G.c a ((x i_1).ofLp 1) - ((x + 0 • ev i k) i_1).ofLp 1 / 2) + ((x + 0 • ev i k) i_1).ofLp 0 * -((ev i k i_1).ofLp 1 / 2))) * Complex.I))) x (ev i k)
  have V := U.congr_of_eventuallyEq (G.Fe s a x)
  --> V : HasLineDerivAt ℝ (G.F s a) (↑((fderiv ℝ (G.u a) x) (ev i k)) * Complex.exp (↑(G.th s a x (x + 0 • ev i k)) * Complex.I) + ↑(G.u a (x + 0 • ev i k)) * (Complex.exp (↑(G.th s a x (x + 0 • ev i k)) * Complex.I) * (↑(∑ i_1, s * ((ev i k i_1).ofLp 0 * (G.c a ((x i_1).ofLp 1) - ((x + 0 • ev i k) i_1).ofLp 1 / 2) + ((x + 0 • ev i k) i_1).ofLp 0 * -((ev i k i_1).ofLp 1 / 2))) * Complex.I))) x (ev i k)
  rw [D,(line ((G.Fs H s a).mul hf) x (ev i k)).unique (HasDerivAt.fun_mul V (line hf x (ev i k)))]
  simp only [zero_smul,add_zero]
  --> ⊢ (↑((fderiv ℝ (G.u a) x) (ev i k)) * … + ↑(G.u a x) * (Complex.exp (↑(G.th s a x x) * Complex.I) * (↑(∑ x_1, s * ((ev i k x_1).ofLp 0 * (G.c a ((x x_1).ofLp 1) - (x x_1).ofLp 1 / 2) + (x x_1).ofLp 0 * -((ev i k x_1).ofLp 1 / 2))) * Complex.I))) * f x + G.F s a x * (fderiv ℝ f x) (ev i k) + Complex.I * ↑((Av (b + s) (x i)).ofLp k) * (G.F s a x * f x) = Complex.exp (↑(G.th s a x x) * Complex.I) * …
  rw [Fintype.sum_eq_single i (fun j h => by simp [eva,h])]
  --> ⊢ (… + ↑(G.u a x) * (… * (↑(s * ((ev i k i).ofLp 0 * (G.c a ((x i).ofLp 1) - (x i).ofLp 1 / 2) + (x i).ofLp 0 * -((ev i k i).ofLp 1 / 2))) * Complex.I))) * f x + G.F s a x * (fderiv ℝ f x) (ev i k) + … = …
  fin_cases k <;> simp [eva,t,D,Av,F,F0] <;> ring
 have e (a) : ‖D (b+s) (fun x => G.F s a x*f x) i k x‖^2=G.u a x^2*‖D b f i k x‖^2+fderiv ℝ (G.u a) x (ev i k)^2*‖f x‖^2+(G.u a x^2*(G.c a (x i 1)-x i 1)^2*(t^2*‖f x‖^2)+G.u a x^2*(G.c a (x i 1)-x i 1)*(2*t*JJ (f x) (D b f i k x)))+G.u a x*fderiv ℝ (G.u a) x (ev i k)*(2*((f x).re*(D b f i k x).re+(f x).im*(D b f i k x).im)) := by
  rw [h,norm_mul,Complex.norm_exp_ofReal_mul_I,one_mul]
  --> ⊢ ‖↑((fderiv ℝ (G.u a) x) (ev i k)) * f x + ↑(G.u a x) * (D b f i k x + Complex.I * ↑t * (↑(G.c a ((x i).ofLp 1)) - ↑((x i).ofLp 1)) * f x)‖ ^ 2 = …
  simp [nsq,JJ]; ring
 simp only [e,sum_add_distrib,←sum_mul,G.u0 H,G.u1 H,t]
 split_ifs <;> simp
lemma li (i:Fin 10) (p:(Fin 9 → Space) → Space) (hp:Continuous p) {f:X → ℝ} (c:Continuous f) (s:HasCompactSupport f) : Integrable fun x:X => 1/‖x i-p (fun j => x (i.succAbove j))‖*f x := by
 have g0 : IntegrableOn (fun y:Space => 1/‖y‖) (Metric.ball 0 1) := by
  apply integrableOn_ball_of_norm_le_rpow (C:=1) (α:=1) (by simp) (by simp)
  --> ⊢ ∀ᵐ (x : Space) ∂volume.restrict (Metric.ball 0 1), ‖1 / ‖x‖‖ ≤ 1 * ‖x‖ ^ (-1)
  · exact Eventually.of_forall fun y => by simp [Real.rpow_neg_one]
  --> ⊢ AEStronglyMeasurable (fun y => 1 / ‖y‖) volume
  · exact Measurable.aestronglyMeasurable (by fun_prop)
 let g := (Metric.ball (0:Space) 1).indicator fun y => 1/‖y‖
 have gi : Integrable g := g0.integrable_indicator measurableSet_ball
 have gm : Measurable g := Measurable.indicator (by fun_prop) measurableSet_ball
 let K := (fun (x:X) j => x (i.succAbove j)) '' tsupport f
 have kc : IsCompact K := IsCompact.image s (by fun_prop)
 let k := K.indicator fun _ => (1:ℝ)
 have ki : Integrable k := (continuous_const.continuousOn.integrableOn_compact kc).integrable_indicator kc.measurableSet
 have km : Measurable k := measurable_const.indicator kc.measurableSet
 have I : Integrable (fun z:Space×(Fin 9 → Space) => g (z.1-p z.2)*k z.2) (volume.prod volume) := by
  refine (integrable_prod_iff' (Measurable.aestronglyMeasurable (by fun_prop))).2 ⟨.of_forall fun y => (gi.comp_sub_right (p y)).mul_const (k y),?_⟩
  --> ⊢ Integrable (fun y => ∫ (x : Space), ‖g ((x, y).1 - p (x, y).2) * k (x, y).2‖) volume
  simp only [norm_mul,integral_mul_const,integral_sub_right_eq_self (fun y => ‖g y‖)]
  --> ⊢ Integrable (fun y => (∫ (x : Space), ‖g x‖ ∂volume) * ‖k y‖) volume
  exact ki.norm.const_mul _
 have J : Integrable fun x:X => g (x i-p (fun j => x (i.succAbove j)))*k (fun j => x (i.succAbove j)) := (volume_preserving_piFinSuccAbove (fun _:Fin 10 => Space) i).integrable_comp_of_integrable I
 obtain ⟨C,hC⟩ := s.exists_bound_of_continuous c
 --> C : ℝ;  hC : ∀ (x : X), ‖f x‖ ≤ C
 refine ((J.mul_bdd c.aestronglyMeasurable (.of_forall hC)).norm.add (c.integrable_of_hasCompactSupport s).norm).mono' (Measurable.aestronglyMeasurable (by fun_prop)) (.of_forall fun x => ?_)
 --> x : X
 --> ⊢ ‖…‖ ≤ ((fun a => ‖(g (a i - p fun j => a (i.succAbove j)) * k fun j => a (i.succAbove j)) * f a‖) + fun a => ‖f a‖) x
 by_cases z:f x=0
 --> z : f x = 0
 · simp [z]
 --> z : ¬f x = 0
 have : k (fun j => x (i.succAbove j))=1 := Set.indicator_of_mem (show _∈K from ⟨x,subset_tsupport _ z,rfl⟩) _
 simp only [Pi.add_apply,this]
 --> ⊢ ‖1 / ‖x i - p fun j => x (i.succAbove j)‖ * f x‖ ≤ ‖g (x i - p fun j => x (i.succAbove j)) * 1 * f x‖ + ‖f x‖
 generalize x i-p _=y
 --> y : Space  ⊢ ‖1 / ‖y‖ * f x‖ ≤ ‖g y * 1 * f x‖ + ‖f x‖
 by_cases h:‖y‖<1 <;> simp [g,h]
 --> h : ¬‖y‖ < 1  ⊢ ‖y‖⁻¹ * |f x| ≤ |f x|
 exact mul_le_of_le_one_left (abs_nonneg _) (inv_le_one_of_one_le₀ (not_lt.1 h))
def At (r:Space) : ℝ := (nuclei.map fun n => n.1/‖r-n.2‖).sum
def Rp (x:X) : ℝ := ∑ i,∑ j∈Iio i,1/‖x i-x j‖
abbrev mol := molecule 10 5 nuclei
def En := nuclearRepulsion nuclei
lemma Ve (x) : mol.potential x=Rp x-∑ i,At (x i)+En := by
 simp only [mol,molecule,coulomb,sum_sub_distrib,Rp,At,En]
section
variable {f:X → ℝ} (c:Continuous f) (s:HasCompactSupport f)
include c s
lemma Ai (i) : Integrable fun x:X => At (x i)*f x := by
 unfold At
 --> ⊢ Integrable (fun x => (List.map (fun n => n.1 / ‖x i - n.2‖) nuclei).sum * f x) volume
 induction nuclei with
 --> ⊢ Integrable (fun x => (List.map (fun n => n.1 / ‖x i - n.2‖) []).sum * f x) volume
 | nil => simp
 | cons n l h =>
  --> n : ℝ × Space;  l : List (ℝ × Space)
  --> h : Integrable (fun x => (List.map (fun n => n.1 / ‖x i - n.2‖) l).sum * f x) volume
  --> ⊢ Integrable (fun x => (List.map (fun n => n.1 / ‖x i - n.2‖) (n :: l)).sum * f x) volume
  refine (((li i (fun _ => n.2) continuous_const c s).const_mul n.1).add h).congr (.of_forall fun x => ?_)
  --> x : X
  --> ⊢ ((fun x => n.1 * (1 / ‖x i - n.2‖ * f x)) + fun x => (List.map (fun n => n.1 / ‖x i - n.2‖) l).sum * f x) x = … x
  simp; /-> ⊢ n.1 * (‖x i - n.2‖⁻¹ * f x) + … = (n.1 / ‖x i - n.2‖ + (List.map (fun n => n.1 / ‖x i - n.2‖) l).sum) * f x -/ ring
lemma Ri : Integrable fun x => Rp x*f x := by
 simp only [Rp,sum_mul]
 --> ⊢ Integrable (fun x => ∑ x_1, ∑ i < x_1, 1 / ‖x x_1 - x i‖ * f x) volume
 refine integrable_finset_sum _ fun i _ => integrable_finset_sum _ fun j h => ?_
 --> i : Fin 10;  x✝ : i ∈ univ;  j : Fin 10;  h : j ∈ Iio i
 --> ⊢ Integrable (fun x => 1 / ‖x i - x j‖ * f x) volume
 obtain ⟨k,rfl⟩ := Fin.exists_succAbove_eq (mem_Iio.1 h).ne
 --> k : Fin 9;  h : i.succAbove k ∈ Iio i
 --> ⊢ Integrable (fun x => 1 / ‖x i - x (i.succAbove k)‖ * f x) volume
 exact li i (fun y => y k) (by fun_prop) c s
lemma Vi : Integrable fun x => mol.potential x*f x := by
 simp only [Ve,add_mul,sub_mul,sum_mul]
 --> ⊢ Integrable (fun x => Rp x * f x - ∑ i, At (x i) * f x + En * f x) volume
 exact ((Ri c s).sub (integrable_finset_sum _ fun i _ => Ai c s i)).add ((c.integrable_of_hasCompactSupport s).const_mul _)
end
lemma A0 (r) : 0 ≤ At r := by simp [At,nuclei]; /-> ⊢ 0 ≤ 4 / ‖r - !₂[-1.996, 0, 0]‖ + (5 / ‖r - !₂[1.699, 0, 0]‖ + (‖r - !₂[-4.46, 0, 0]‖⁻¹ + ‖r - !₂[3.947, 0, 0]‖⁻¹)) -/ positivity
lemma Atb (r:Space) : (At r-3.15)*√(r 1^2+r 2^2) ≤ 5 := by
 set p := √(r 1^2+r 2^2)
 --> ⊢ (At r - 3.15) * p ≤ 5
 have p0 : 0 ≤ p := Real.sqrt_nonneg _
 let q (a:ℝ) := p/‖r-!₂[a,0,0]‖
 have h (a) : q a ≤ 1 := by
  refine div_le_one_of_le₀ ?_ (norm_nonneg _)
  --> ⊢ p ≤ ‖r - !₂[a, 0, 0]‖
  rw [EuclideanSpace.norm_eq]; apply Real.sqrt_le_sqrt
  --> ⊢ r.ofLp 1 ^ 2 + r.ofLp 2 ^ 2 ≤ ∑ i, ‖(r - !₂[a, 0, 0]).ofLp i‖ ^ 2
  simp [Fin.sum_univ_three,sq_nonneg]
 have k (a t:ℝ) (t0:0<t) (h:t ≤ r 0-a ∨ t ≤  -(r 0-a)) : q a ≤ p/t :=
  div_le_div_of_nonneg_left p0 t0 ((le_abs.2 h).trans (by simpa using PiLp.norm_apply_le (r-!₂[a,0,0]) 0))
 have e : (At r-3.15)*p=4*q (-1.996)+5*q 1.699+q (-4.46)+q 3.947-3.15*p := by
  simp only [At,nuclei,q,List.map,List.sum_cons,List.sum_nil]; /-> ⊢ (4 / ‖r - !₂[-1.996, 0, 0]‖ + (5 / ‖r - !₂[1.699, 0, 0]‖ + (1 / ‖r - !₂[-4.46, 0, 0]‖ + (1 / ‖r - !₂[3.947, 0, 0]‖ + 0))) - 3.15) * p = 4 * (p / ‖r - !₂[-1.996, 0, 0]‖) + 5 * (p / ‖r - !₂[1.699, 0, 0]‖) + p / ‖r - !₂[-4.46, 0, 0]‖ + p / ‖r - !₂[3.947, 0, 0]‖ - 3.15 * p -/ ring
 rw [e]
 --> ⊢ 4 * q (-1.996) + 5 * q 1.699 + q (-4.46) + q 3.947 - 3.15 * p ≤ 5
 rcases le_total (r 0) (-0.1) with a|a
 --> a : r.ofLp 0 ≤ -0.1
 · linarith [h (-1.996),h (-4.46),k 1.699 (7/4) (by norm_num) (.inr (by linarith)),k 3.947 4 (by norm_num) (.inr (by linarith))]
 --> a : -0.1 ≤ r.ofLp 0
 have := k (-4.46) (43/10) (by norm_num) (.inl (by linarith))
 --> this : q (-4.46) ≤ p / (43 / 10)
 rcases le_total (r 0) 2.7 with b|b
 --> b : r.ofLp 0 ≤ 2.7
 · linarith [h 1.699,k (-1.996) (1896/1000) (by norm_num) (.inl (by linarith)),k 3.947 (1247/1000) (by norm_num) (.inr (by linarith))]
 --> b : 2.7 ≤ r.ofLp 0
 · linarith [h 1.699,h 3.947,k (-1.996) 4 (by norm_num) (.inl (by linarith)),k 1.699 1 (by norm_num) (.inl (by linarith))]
structure Good (f:X → ℂ) : Prop where
 s : Sm f
 c : HasCompactSupport f
 p : ∀ i j:Fin 10,i≠j → (i.val<5 ↔ j.val<5) → ∀ x,f (x∘Equiv.swap i j)= -f x
def NN (f:X → ℂ) := ∫ x,‖f x‖^2
def en (b f x) := (∑ i,∑ k,‖D b f i k x‖^2/(2*1))+mol.potential x*‖f x‖^2
def Q (b f) := ∫ x,en b f x
def T (b f i k) := ∫ x,‖D b f i k x‖^2
namespace Good
variable {f:X → ℂ} (h:Good f)
include h
lemma nc : Continuous fun x => ‖f x‖^2 := h.s.continuous.norm.pow 2
lemma ns : HasCompactSupport fun x => ‖f x‖^2 := h.c.comp_left (g:=fun z:ℂ => ‖z‖^2) (by simp)
lemma ni : Integrable fun x => ‖f x‖^2 := h.nc.integrable_of_hasCompactSupport h.ns
lemma wi {g:X → ℝ} (c:Continuous g) : Integrable fun x => g x*‖f x‖^2 := (c.mul h.nc).integrable_of_hasCompactSupport h.ns.mul_left
lemma di (b i k) : Integrable fun x => ‖D b f i k x‖^2 := by
 have c := h.s.continuous
 --> c : Continuous f
 have d := h.s.continuous_fderiv (by simp)
 --> d : Continuous (fderiv ℝ f)
 have a : Continuous fun x:X => Av b (x i) k := by fin_cases k <;> simp [Av] <;> fun_prop
 have e : Continuous (D b f i k) := (d.clm_apply continuous_const).add ((continuous_const.mul (Complex.continuous_ofReal.comp a)).mul c)
 have s : HasCompactSupport (D b f i k) := (h.c.fderiv_apply ℝ _).add h.c.mul_left
 generalize D b f i k=g at e s
 --> g : X → ℂ;  e : Continuous g;  s : HasCompactSupport g  ⊢ Integrable (fun x => ‖g x‖ ^ 2) volume
 have t : HasCompactSupport fun x => ‖g x‖^2 := s.comp_left (g:=fun z:ℂ => ‖z‖^2) (by simp)
 have u : Continuous fun x => ‖g x‖^2 := e.norm.pow 2
 exact u.integrable_of_hasCompactSupport t
lemma ki (b i) : Integrable fun x => ∑ k,‖D b f i k x‖^2/(2*1) := integrable_finset_sum _ fun k _ => (h.di b i k).div_const _
lemma ei (b) : Integrable (en b f) := (integrable_finset_sum _ fun i _ => h.ki b i).add (Vi h.nc h.ns)
lemma ibp (b i k) {g:X → ℝ} (s:Sm g) : Integrable (fun x => (fderiv ℝ g x (ev i k)-g x^2)*‖f x‖^2) ∧ ∫ x,(fderiv ℝ g x (ev i k)-g x^2)*‖f x‖^2 ≤ T b f i k := by
 have c : Continuous fun x => fderiv ℝ g x (ev i k) := (s.continuous_fderiv (by simp)).clm_apply continuous_const
 have n : Sm fun x => ‖f x‖^2 := h.s.norm_sq ℝ
 have I : Integrable fun x => g x*fderiv ℝ (fun x => ‖f x‖^2) x (ev i k) := (s.continuous.mul ((n.continuous_fderiv (by simp)).clm_apply continuous_const)).integrable_of_hasCompactSupport (h.ns.fderiv_apply ℝ _).mul_left
 have e := integral_mul_fderiv_eq_neg_fderiv_mul_of_integrable (h.wi c) I (h.wi s.continuous) (fun x _ => s.differentiable (by simp) x) (fun x _ => n.differentiable (by simp) x)
 --> e : ∫ (x : X), g x * (fderiv ℝ (fun x => ‖f x‖ ^ 2) x) (ev i k) = -∫ (x : X), (fderiv ℝ g x) (ev i k) * ‖f x‖ ^ 2
 have J : Integrable (fun x => (fderiv ℝ g x (ev i k)-g x^2)*‖f x‖^2) := h.wi (c.sub (s.continuous.pow 2))
 have := integral_mono J ((I.add (h.wi c)).add (h.di b i k)) fun x => by
  --> x : X
  --> ⊢ … ≤ (((fun x => g x * (fderiv ℝ (fun x => ‖f x‖ ^ 2) x) (ev i k)) + fun x => (fderiv ℝ g x) (ev i k) * ‖f x‖ ^ 2) + fun x => ‖D b f i k x‖ ^ 2) x
  simp only [Pi.add_apply]
  --> ⊢ … ≤ … + (fderiv ℝ g x) (ev i k) * ‖f x‖ ^ 2 + ‖D b f i k x‖ ^ 2
  rw [(line n x (ev i k)).unique (line h.s x (ev i k)).norm_sq]
  --> ⊢ … ≤ g x * (2 * inner ℝ (f (x + 0 • ev i k)) ((fderiv ℝ f x) (ev i k))) + (fderiv ℝ g x) (ev i k) * ‖f x‖ ^ 2 + ‖D b f i k x‖ ^ 2
  have := sq_nonneg ‖D b f i k x+g x*f x‖
  --> this : 0 ≤ ‖D b f i k x + ↑(g x) * f x‖ ^ 2
  simp only [nsq] at this ⊢
  --> this : 0 ≤ (D b f i k x + ↑(g x) * f x).re ^ 2 + (D b f i k x + ↑(g x) * f x).im ^ 2
  --> ⊢ ((fderiv ℝ g x) (ev i k) - g x ^ 2) * ((f x).re ^ 2 + (f x).im ^ 2) ≤ … + (fderiv ℝ g x) (ev i k) * ((f x).re ^ 2 + (f x).im ^ 2) + ((D b f i k x).re ^ 2 + (D b f i k x).im ^ 2)
  simp [D,Complex.inner] at this ⊢
  --> this : 0 ≤ (((fderiv ℝ f x) (ev i k)).re + -((Av b (x i)).ofLp k * (f x).im) + g x * (f x).re) ^ 2 + (((fderiv ℝ f x) (ev i k)).im + (Av b (x i)).ofLp k * (f x).re + g x * (f x).im) ^ 2
  --> ⊢ … ≤ g x * (2 * (((fderiv ℝ f x) (ev i k)).re * (f x).re + ((fderiv ℝ f x) (ev i k)).im * (f x).im)) + … + ((((fderiv ℝ f x) (ev i k)).re + -((Av b (x i)).ofLp k * (f x).im)) ^ 2 + (((fderiv ℝ f x) (ev i k)).im + (Av b (x i)).ofLp k * (f x).re) ^ 2)
  nlinarith
 --> this : ∫ (x : X), ((fderiv ℝ g x) (ev i k) - g x ^ 2) * ‖f x‖ ^ 2 ≤ ∫ (x : X), (((fun x => g x * (fderiv ℝ (fun x => ‖f x‖ ^ 2) x) (ev i k)) + fun x => (fderiv ℝ g x) (ev i k) * ‖f x‖ ^ 2) + fun x => ‖D b f i k x‖ ^ 2) x
 rw [integral_add' (I.add (h.wi c)) (h.di b i k),integral_add' I (h.wi c)] at this
 --> this : … ≤ ((∫ (a : X), g a * (fderiv ℝ (fun x => ‖f x‖ ^ 2) a) (ev i k)) + ∫ (a : X), (fderiv ℝ g a) (ev i k) * ‖f a‖ ^ 2) + ∫ (a : X), ‖D b f i k a‖ ^ 2
 exact ⟨J,by unfold T; /-> ⊢ ∫ (x : X), ((fderiv ℝ g x) (ev i k) - g x ^ 2) * ‖f x‖ ^ 2 ≤ ∫ (x : X), ‖D b f i k x‖ ^ 2 -/ linarith⟩
lemma hyd (b i) : ∫ x,At (x i)*‖f x‖^2 ≤ (T b f i 1+T b f i 2)/2+53.15*NN f := by
 let W (x:X) := At (x i)-3.15
 have I : Integrable fun x => W x*‖f x‖^2 := by
  simp only [W,sub_mul]; /-> ⊢ Integrable (fun x => At (x i) * ‖f x‖ ^ 2 - 3.15 * ‖f x‖ ^ 2) volume -/ exact (Ai h.nc h.ns i).sub (h.ni.const_mul _)
 have wm : Measurable W := by simp only [W,At,nuclei,List.map,List.sum_cons,List.sum_nil]; /-> ⊢ Measurable fun x => 4 / ‖x i - !₂[-1.996, 0, 0]‖ + (5 / ‖x i - !₂[1.699, 0, 0]‖ + (1 / ‖x i - !₂[-4.46, 0, 0]‖ + (1 / ‖x i - !₂[3.947, 0, 0]‖ + 0))) - 3.15 -/ fun_prop
 have me (e:ℝ) : AEStronglyMeasurable (fun x => W x*‖f x‖^2/(1+e*|W x|)) volume := by
  have := h.s.continuous
  --> this : Continuous f
  exact Measurable.aestronglyMeasurable (by fun_prop)
 have bd (e:ℝ) (he:0<e) (x) : ‖W x*‖f x‖^2/(1+e*|W x|)‖ ≤ ‖W x*‖f x‖^2‖ := by
  rw [norm_div]; /-> ⊢ ‖W x * ‖f x‖ ^ 2‖ / ‖1 + e * |W x|‖ ≤ ‖W x * ‖f x‖ ^ 2‖ -/ exact div_le_self (norm_nonneg _) (le_trans (le_add_of_nonneg_right (by positivity)) (le_abs_self _))
 have L := tendsto_integral_filter_of_dominated_convergence (l:=𝓝[>] (0:ℝ)) (f:=fun x => W x*‖f x‖^2) _ (.of_forall me) (eventually_nhdsWithin_of_forall fun e he => .of_forall (bd e he)) I.norm (.of_forall fun x => by
  --> x : X  ⊢ Tendsto (fun n => W x * ‖f x‖ ^ 2 / (1 + n * |W x|)) (𝓝[>] 0) (𝓝 (W x * ‖f x‖ ^ 2))
  have : ContinuousAt (fun e:ℝ => W x*‖f x‖^2/(1+e*|W x|)) 0 := by fun_prop (disch:=simp)
  simpa using this.tendsto.mono_left nhdsWithin_le_nhds)
 --> L : Tendsto (fun n => ∫ (a : X), W a * ‖f a‖ ^ 2 / (1 + n * |W a|) ∂volume) (𝓝[>] 0) (𝓝 (∫ (a : X), W a * ‖f a‖ ^ 2 ∂volume))
 suffices k : ∫ x,W x*‖f x‖^2 ≤ (T b f i 1+T b f i 2)/2+50*NN f by
  --> k : ∫ (x : X), W x * ‖f x‖ ^ 2 ≤ (T b f i 1 + T b f i 2) / 2 + 50 * NN f
  simp only [W,sub_mul] at k
  --> k : ∫ (x : X), At (x i) * ‖f x‖ ^ 2 - 3.15 * ‖f x‖ ^ 2 ≤ (T b f i 1 + T b f i 2) / 2 + 50 * NN f
  rw [integral_sub (Ai h.nc h.ns i) (h.ni.const_mul _),integral_const_mul] at k
  --> k : (∫ (a : X), At (a i) * ‖f a‖ ^ 2) - 3.15 * ∫ (a : X), ‖f a‖ ^ 2 ≤ (T b f i 1 + T b f i 2) / 2 + 50 * NN f
  unfold NN at *; /-> k : … ≤ (T b f i 1 + T b f i 2) / 2 + 50 * ∫ (x : X), ‖f x‖ ^ 2  ⊢ ∫ (x : X), At (x i) * ‖f x‖ ^ 2 ≤ (T b f i 1 + T b f i 2) / 2 + 53.15 * ∫ (x : X), ‖f x‖ ^ 2 -/ linarith
 refine le_of_tendsto L (eventually_nhdsWithin_of_forall fun e (he:0<e) => ?_)
 --> e : ℝ;  he : 0 < e
 --> ⊢ ∫ (a : X), W a * ‖f a‖ ^ 2 / (1 + e * |W a|) ∂volume ≤ (T b f i 1 + T b f i 2) / 2 + 50 * NN f
 let r (x:X) := √(x i 1^2+x i 2^2+25*e^2)
 have rp (x) : 0<r x := by positivity
 have r2 (x) : r x^2=x i 1^2+x i 2^2+25*e^2 := Real.sq_sqrt (by positivity)
 have s (k) : Sm fun x:X => 10*x i k/r x := ContDiff.div (by fun_prop) (ContDiff.sqrt (by fun_prop) fun x => by positivity) fun x => (rp x).ne'
 have d (k x) (hk:k=1 ∨ k=2) : fderiv ℝ (fun x:X => 10*x i k/r x) x (ev i k)=10/r x*(1-(x i k/r x)^2) := by
  rw [(line (s k) x (ev i k)).unique (((co x (ev i k) i k).const_mul 10).fun_div (((((co x (ev i k) i 1).fun_pow 2).fun_add ((co x (ev i k) i 2).fun_pow 2)).add_const (25*e^2)).sqrt (by positivity)) (by positivity))]
  --> ⊢ (10 * (ev i k i).ofLp k * r (x + 0 • ev i k) - 10 * ((x + 0 • ev i k) i).ofLp k * ((↑2 * ((x + 0 • ev i k) i).ofLp 1 ^ (2 - 1) * (ev i k i).ofLp 1 + ↑2 * ((x + 0 • ev i k) i).ofLp 2 ^ (2 - 1) * (ev i k i).ofLp 2) / (2 * √(((x + 0 • ev i k) i).ofLp 1 ^ 2 + ((x + 0 • ev i k) i).ofLp 2 ^ 2 + 25 * e ^ 2)))) / r (x + 0 • ev i k) ^ 2 = …
  simp only [zero_smul,add_zero]
  --> ⊢ (10 * (ev i k i).ofLp k * r x - 10 * (x i).ofLp k * ((↑2 * (x i).ofLp 1 ^ (2 - 1) * (ev i k i).ofLp 1 + ↑2 * (x i).ofLp 2 ^ (2 - 1) * (ev i k i).ofLp 2) / (2 * √((x i).ofLp 1 ^ 2 + (x i).ofLp 2 ^ 2 + 25 * e ^ 2)))) / r x ^ 2 = …
  rw [show √(x i 1^2+x i 2^2+25*e^2)=r x from rfl]
  --> ⊢ (10 * (ev i k i).ofLp k * r x - 10 * (x i).ofLp k * (… / (2 * r x))) / r x ^ 2 = …
  have := rp x
  --> this : 0 < r x
  generalize r x=R at *
  --> R : ℝ;  this : 0 < R
  --> ⊢ (10 * (ev i k i).ofLp k * R - 10 * (x i).ofLp k * (… / (2 * R))) / R ^ 2 = 10 / R * (1 - ((x i).ofLp k / R) ^ 2)
  rcases hk with rfl|rfl <;> simp [eva] <;> field_simp
 obtain ⟨i1,l1⟩ := h.ibp b i 1 (s 1)
 --> i1 : Integrable (fun x => ((fderiv ℝ (fun x => 10 * (x i).ofLp 1 / r x) x) (ev i 1) - (10 * (x i).ofLp 1 / r x) ^ 2) * ‖f x‖ ^ 2) volume
 --> l1 : ∫ (x : X), ((fderiv ℝ (fun x => 10 * (x i).ofLp 1 / r x) x) (ev i 1) - (10 * (x i).ofLp 1 / r x) ^ 2) * ‖f x‖ ^ 2 ≤ T b f i 1
 obtain ⟨i2,l2⟩ := h.ibp b i 2 (s 2)
 --> i2 : Integrable (fun x => ((fderiv ℝ (fun x => 10 * (x i).ofLp 2 / r x) x) (ev i 2) - (10 * (x i).ofLp 2 / r x) ^ 2) * ‖f x‖ ^ 2) volume
 --> l2 : ∫ (x : X), ((fderiv ℝ (fun x => 10 * (x i).ofLp 2 / r x) x) (ev i 2) - (10 * (x i).ofLp 2 / r x) ^ 2) * ‖f x‖ ^ 2 ≤ T b f i 2
 have := integral_mono ((I.mono (me e) (.of_forall (bd e he))).const_mul 2) ((i1.add i2).add (h.ni.const_mul 100)) fun x => by
  --> x : X
  --> ⊢ 2 * (W x * ‖f x‖ ^ 2 / (1 + e * |W x|)) ≤ (((fun x => ((fderiv ℝ (fun x => 10 * (x i).ofLp 1 / r x) x) (ev i 1) - (10 * (x i).ofLp 1 / r x) ^ 2) * ‖f x‖ ^ 2) + fun x => ((fderiv ℝ (fun x => 10 * (x i).ofLp 2 / r x) x) (ev i 2) - (10 * (x i).ofLp 2 / r x) ^ 2) * ‖f x‖ ^ 2) + fun x => 100 * ‖f x‖ ^ 2) x
  simp only [Pi.add_apply,d 1 x (.inl rfl),d 2 x (.inr rfl)]
  --> ⊢ … ≤ (10 / r x * (1 - ((x i).ofLp 1 / r x) ^ 2) - (10 * (x i).ofLp 1 / r x) ^ 2) * ‖f x‖ ^ 2 + (10 / r x * (1 - ((x i).ofLp 2 / r x) ^ 2) - (10 * (x i).ofLp 2 / r x) ^ 2) * ‖f x‖ ^ 2 + 100 * ‖f x‖ ^ 2
  have R := rp x
  --> R : 0 < r x
  have a : (x i 1/r x)^2+(x i 2/r x)^2 ≤ 1 := by
   rw [div_pow,div_pow,←add_div,div_le_one (by positivity),r2]; /-> ⊢ (x i).ofLp 1 ^ 2 + (x i).ofLp 2 ^ 2 ≤ (x i).ofLp 1 ^ 2 + (x i).ofLp 2 ^ 2 + 25 * e ^ 2 -/ nlinarith only [sq_nonneg e]
  have c : W x/(1+e*|W x|) ≤ 5/r x := by
   rw [div_le_div_iff₀ (by positivity) R]
   --> ⊢ W x * r x ≤ 5 * (1 + e * |W x|)
   rcases le_total (W x) 0 with w|w
   --> w : W x ≤ 0
   · exact (mul_nonpos_of_nonpos_of_nonneg w R.le).trans (by positivity)
   --> w : 0 ≤ W x
   have u : r x ≤ √(x i 1^2+x i 2^2)+5*e := Real.sqrt_le_iff.2 ⟨by positivity,by
    --> ⊢ (x i).ofLp 1 ^ 2 + (x i).ofLp 2 ^ 2 + 25 * e ^ 2 ≤ (√((x i).ofLp 1 ^ 2 + (x i).ofLp 2 ^ 2) + 5 * e) ^ 2
    rw [add_sq,Real.sq_sqrt (by positivity)]; /-> ⊢ … ≤ (x i).ofLp 1 ^ 2 + (x i).ofLp 2 ^ 2 + 2 * … * (5 * e) + (5 * e) ^ 2 -/ nlinarith only [he,Real.sqrt_nonneg (x i 1^2+x i 2^2)]⟩
   have v : W x*_ ≤ 5 := Atb (x i)
   --> v : W x * √((x i).ofLp 1 ^ 2 + (x i).ofLp 2 ^ 2) ≤ 5
   rw [abs_of_nonneg w]; /-> ⊢ W x * r x ≤ 5 * (1 + e * W x) -/ nlinarith only [u,v,w]
  have a' := mul_le_mul_of_nonneg_right a (show 0 ≤ (10/r x+100)*‖f x‖^2 by positivity)
  --> a' : (((x i).ofLp 1 / r x) ^ 2 + ((x i).ofLp 2 / r x) ^ 2) * ((10 / r x + 100) * ‖f x‖ ^ 2) ≤ 1 * ((10 / r x + 100) * ‖f x‖ ^ 2)
  have c' := mul_le_mul_of_nonneg_right c (sq_nonneg ‖f x‖)
  --> c' : W x / (1 + e * |W x|) * ‖f x‖ ^ 2 ≤ 5 / r x * ‖f x‖ ^ 2
  linear_combination a'+2*c'
 --> this : ∫ (x : X), 2 * (W x * ‖f x‖ ^ 2 / (1 + e * |W x|)) ≤ ∫ (x : X), (((fun x => ((fderiv ℝ (fun x => 10 * (x i).ofLp 1 / r x) x) (ev i 1) - (10 * (x i).ofLp 1 / r x) ^ 2) * ‖f x‖ ^ 2) + fun x => ((fderiv ℝ (fun x => 10 * (x i).ofLp 2 / r x) x) (ev i 2) - (10 * (x i).ofLp 2 / r x) ^ 2) * ‖f x‖ ^ 2) + fun x => 100 * ‖f x‖ ^ 2) x
 rw [integral_add' (i1.add i2) (h.ni.const_mul 100),integral_add' i1 i2,integral_const_mul,integral_const_mul] at this
 --> this : 2 * ∫ (a : X), W a * ‖f a‖ ^ 2 / (1 + e * |W a|) ≤ ((∫ (a : X), ((fderiv ℝ (fun x => 10 * (x i).ofLp 1 / r x) a) (ev i 1) - (10 * (a i).ofLp 1 / r a) ^ 2) * ‖f a‖ ^ 2) + ∫ (a : X), ((fderiv ℝ (fun x => 10 * (x i).ofLp 2 / r x) a) (ev i 2) - (10 * (a i).ofLp 2 / r a) ^ 2) * ‖f a‖ ^ 2) + 100 * ∫ (a : X), ‖f a‖ ^ 2
 unfold NN; /-> ⊢ ∫ (a : X), W a * ‖f a‖ ^ 2 / (1 + e * |W a|) ∂volume ≤ (T b f i 1 + T b f i 2) / 2 + 50 * ∫ (x : X), ‖f x‖ ^ 2 -/ linarith
lemma tx (b) : (∑ i,T b f i 0)/2 ≤ Q b f+(531.5-En)*NN f := by
 have a := integrable_finset_sum univ fun i _ => Ai h.nc h.ns i
 --> a : Integrable (fun a => ∑ i, At (a i) * ‖f a‖ ^ 2) volume
 have v := integral_mono (h.ni.const_mul En) ((Vi h.nc h.ns).add a) fun x => by
  --> x : X
  --> ⊢ En * ‖f x‖ ^ 2 ≤ ((fun x => mol.potential x * ‖f x‖ ^ 2) + fun a => ∑ i, At (a i) * ‖f a‖ ^ 2) x
  have : 0 ≤ Rp x*‖f x‖^2 := by unfold Rp; /-> ⊢ 0 ≤ (∑ i, ∑ j < i, 1 / ‖x i - x j‖) * ‖f x‖ ^ 2 -/ positivity
  simp only [Pi.add_apply,Ve,←sum_mul]; /-> ⊢ En * ‖f x‖ ^ 2 ≤ (Rp x - ∑ i, At (x i) + En) * ‖f x‖ ^ 2 + (∑ i, At (x i)) * ‖f x‖ ^ 2 -/ linarith
 --> v : ∫ (x : X), En * ‖f x‖ ^ 2 ≤ ∫ (x : X), ((fun x => mol.potential x * ‖f x‖ ^ 2) + fun a => ∑ i, At (a i) * ‖f a‖ ^ 2) x
 rw [integral_add' (Vi h.nc h.ns) a,integral_const_mul,integral_finset_sum _ fun i _ => Ai h.nc h.ns i] at v
 --> v : En * ∫ (a : X), ‖f a‖ ^ 2 ≤ (∫ (a : Fin 10 → Space), mol.potential a * ‖f a‖ ^ 2) + ∑ i, ∫ (a : X), At (a i) * ‖f a‖ ^ 2
 have k (i) : ∫ x,∑ k,‖D b f i k x‖^2/(2*1)=T b f i 0/2+(T b f i 1+T b f i 2)/2 := by
  rw [integral_finset_sum _ fun k _ => (h.di b i k).div_const _]
  --> ⊢ ∑ i_1, ∫ (a : X), ‖D b f i i_1 a‖ ^ 2 / (2 * 1) = T b f i 0 / 2 + (T b f i 1 + T b f i 2) / 2
  simp only [integral_div,Fin.sum_univ_three,T]; /-> ⊢ (∫ (a : X), ‖D b f i 0 a‖ ^ 2) / (2 * 1) + (∫ (a : X), ‖D b f i 1 a‖ ^ 2) / (2 * 1) + (∫ (a : X), ‖D b f i 2 a‖ ^ 2) / (2 * 1) = (∫ (a : X), ‖D b f i 0 a‖ ^ 2) / 2 + ((∫ (a : X), ‖D b f i 1 a‖ ^ 2) + ∫ (a : X), ‖D b f i 2 a‖ ^ 2) / 2 -/ ring
 have l := sum_le_sum fun i (_:i∈univ) => h.hyd b i
 --> l : ∑ i, ∫ (x : X), At (x i) * ‖f x‖ ^ 2 ≤ ∑ i, ((T b f i 1 + T b f i 2) / 2 + 53.15 * NN f)
 unfold Q en
 --> ⊢ (∑ i, T b f i 0) / 2 ≤ (∫ (x : X), ∑ i, ∑ k, ‖D b f i k x‖ ^ 2 / (2 * 1) + mol.potential x * ‖f x‖ ^ 2) + (531.5 - En) * NN f
 rw [integral_add (integrable_finset_sum _ fun i _ => h.ki b i) (Vi h.nc h.ns),integral_finset_sum _ fun i _ => h.ki b i]
 --> ⊢ (∑ i, T b f i 0) / 2 ≤ ((∑ i, ∫ (a : X), ∑ k, ‖D b f i k a‖ ^ 2 / (2 * 1)) + ∫ (a : X), mol.potential a * ‖f a‖ ^ 2) + (531.5 - En) * NN f
 simp only [k]
 --> ⊢ (∑ i, T b f i 0) / 2 ≤ (∑ x, (T b f x 0 / 2 + (T b f x 1 + T b f x 2) / 2) + …) + (531.5 - En) * NN f
 simp only [sum_add_distrib,←sum_div,sum_const,card_univ,Fintype.card_fin,nsmul_eq_mul,NN] at l ⊢
 --> l : … ≤ (∑ x, T b f x 1 + ∑ x, T b f x 2) / 2 + ↑10 * (53.15 * ∫ (x : X), ‖f x‖ ^ 2)
 --> ⊢ (∑ i, T b f i 0) / 2 ≤ ((∑ i, T b f i 0) / 2 + (∑ x, T b f x 1 + ∑ x, T b f x 2) / 2 + …) + (531.5 - En) * ∫ (x : X), ‖f x‖ ^ 2
 push_cast at l; /-> l : … ≤ … + 10 * (53.15 * ∫ (x : X), ‖f x‖ ^ 2) -/ linarith
lemma re : Pauli 5 fun x => (f x).re := fun i j a b x => by simp [h.p i j a b]
lemma im : Pauli 5 fun x => (f x).im := fun i j a b x => by simp [h.p i j a b]
lemma cmp (M:ℕ) (d b s E η c C:ℝ) (H:(0:ℝ)<M-10) (hd:0<d) (hE:∀ g,Good g → E*NN g ≤ Q (b+s) g)
 (hJ:∀ i x,11*(d*M/2)/(M-10)*|2*s*JJ (f x) (D b f i 0 x)| ≤ η*‖D b f i 0 x‖^2+c*‖f x‖^2)
 (hC:5*((2.0001/d)^2/(M-10)+d^2*M*((M^2+2)/12)/(M-10)*s^2+c) ≤ C) : E*NN f ≤ Q b f+η/2*∑ i,T b f i 0+C*NN f := by
 obtain ⟨G⟩ := grid M (by exact_mod_cast (by linarith : (0:ℝ)<M)) d hd
 --> G : Grid M d
 have g (a) : Good fun x => G.F s a x*f x := ⟨(G.Fs H s a).mul h.s,h.c.mul_left,fun i j p q x => by simp only [G.Fp,h.p i j p q,mul_neg]⟩
 have l := sum_le_sum fun a (_:a∈univ) => hE _ (g a)
 --> l : (∑ i, E * NN fun x => G.F s i x * f x) ≤ ∑ i, Q (b + s) fun x => G.F s i x * f x
 unfold NN Q at l
 --> l : ∑ i, E * ∫ (x : X), ‖(fun x => G.F s i x * f x) x‖ ^ 2 ≤ ∑ i, ∫ (x : X), en (b + s) (fun x => G.F s i x * f x) x
 rw [←mul_sum,←integral_finset_sum _ fun a _ => (g a).ni,←integral_finset_sum _ fun a _ => (g a).ei _] at l
 --> l : E * ∫ (a : X), ∑ i, ‖G.F s i a * f a‖ ^ 2 ≤ ∫ (a : X), ∑ i, en (b + s) (fun x => G.F s i x * f x) a
 simp only [G.Fn H] at l
 --> l : E * ∫ (a : X), ‖f a‖ ^ 2 ≤ ∫ (a : X), ∑ i, en (b + s) (fun x => G.F s i x * f x) a
 have I := (integrable_finset_sum univ fun i _ => h.di b i 0).const_mul (η/2)
 --> I : Integrable (fun x => η / 2 * ∑ i, ‖D b f i 0 x‖ ^ 2) volume
 refine l.trans ((integral_mono (integrable_finset_sum _ fun a _ => (g a).ei _) (((h.ei b).add I).add (h.ni.const_mul C)) fun x => ?_).trans_eq ?_)
 swap
 --> ⊢ ∫ (x : X), ((en b f + fun x => η / 2 * ∑ i, ‖D b f i 0 x‖ ^ 2) + fun x => C * ‖f x‖ ^ 2) x = …
 · rw [integral_add' ((h.ei b).add I) (h.ni.const_mul C),integral_add' (h.ei b) I,integral_const_mul,integral_const_mul,integral_finset_sum _ fun i _ => h.di b i 0]; /-> ⊢ ((∫ (a : X), en b f a) + η / 2 * ∑ i, ∫ (a : X), ‖D b f i 0 a‖ ^ 2) + C * ∫ (a : X), ‖f a‖ ^ 2 = … -/ rfl
 --> x : X
 --> ⊢ ∑ i, en (b + s) (fun x => G.F s i x * f x) x ≤ ((en b f + fun x => η / 2 * ∑ i, ‖D b f i 0 x‖ ^ 2) + fun x => C * ‖f x‖ ^ 2) x
 have p (i) : ∑ a,∑ k,‖D (b+s) (fun x => G.F s a x*f x) i k x‖^2/(2*1) ≤ ∑ k,‖D b f i k x‖^2/(2*1)+η/2*‖D b f i 0 x‖^2+C*‖f x‖^2/10 := by
  rw [sum_comm]; simp only [←sum_div,G.key H b s h.s]
  --> ⊢ (∑ i_1, (‖D b f i i_1 x‖ ^ 2 + (∑ a, (fderiv ℝ (G.u a) x) (ev i i_1) ^ 2) * ‖f x‖ ^ 2 + if i_1 = 0 then (∑ x_1, G.u x_1 x ^ 2 * (G.c x_1 ((x i).ofLp 1) - (x i).ofLp 1) ^ 2) * (s ^ 2 * ‖f x‖ ^ 2) + (∑ x_1, G.u x_1 x ^ 2 * (G.c x_1 ((x i).ofLp 1) - (x i).ofLp 1)) * (2 * s * JJ (f x) (D b f i i_1 x)) else 0)) / (2 * 1) ≤ (∑ i_1, ‖D b f i i_1 x‖ ^ 2) / (2 * 1) + η / 2 * ‖D b f i 0 x‖ ^ 2 + C * ‖f x‖ ^ 2 / 10
  have n := sq_nonneg ‖f x‖
  --> n : 0 ≤ ‖f x‖ ^ 2
  have u (k) := mul_le_mul_of_nonneg_right (G.ud H x i k) n
  --> u : ∀ (k : Fin 3), (∑ a, (fderiv ℝ (G.u a) x) (ev i k) ^ 2) * ‖f x‖ ^ 2 ≤ (if k = 1 then (2.0001 / d) ^ 2 else 0) / (↑M - 10) * ‖f x‖ ^ 2
  have u0 := u 0; have u1 := u 1; have u2 := u 2
  --> u0 : (∑ a, (fderiv ℝ (G.u a) x) (ev i 0) ^ 2) * ‖f x‖ ^ 2 ≤ (if 0 = 1 then (2.0001 / d) ^ 2 else 0) / (↑M - 10) * ‖f x‖ ^ 2
  --> u1 : (∑ a, (fderiv ℝ (G.u a) x) (ev i 1) ^ 2) * ‖f x‖ ^ 2 ≤ (if 1 = 1 then (2.0001 / d) ^ 2 else 0) / (↑M - 10) * ‖f x‖ ^ 2
  --> u2 : (∑ a, (fderiv ℝ (G.u a) x) (ev i 2) ^ 2) * ‖f x‖ ^ 2 ≤ (if 2 = 1 then (2.0001 / d) ^ 2 else 0) / (↑M - 10) * ‖f x‖ ^ 2
  have m := mul_le_mul_of_nonneg_right (G.um2 H x (x i 1)) (mul_nonneg (sq_nonneg s) n)
  --> m : (∑ a, G.u a x ^ 2 * (G.c a ((x i).ofLp 1) - (x i).ofLp 1) ^ 2) * (s ^ 2 * ‖f x‖ ^ 2) ≤ d ^ 2 * ↑M * ((↑M ^ 2 + 2) / 12) / (↑M - 10) * (s ^ 2 * ‖f x‖ ^ 2)
  have j := (mul_le_mul_of_nonneg_right (G.um1 H x (x i 1)) (abs_nonneg _)).trans (hJ i x)
  --> j : |∑ a, G.u a x ^ 2 * (G.c a ((x i).ofLp 1) - (x i).ofLp 1)| * |2 * s * JJ (f x) (D b f i 0 x)| ≤ η * ‖D b f i 0 x‖ ^ 2 + c * ‖f x‖ ^ 2
  rw [←abs_mul] at j
  --> j : |(∑ a, …) * (2 * s * JJ (f x) (D b f i 0 x))| ≤ …
  simp only [Fin.sum_univ_three,Fin.reduceEq,if_true,if_false,zero_div] at u0 u1 u2 ⊢
  --> u0 : (∑ a, (fderiv ℝ (G.u a) x) (ev i 0) ^ 2) * ‖f x‖ ^ 2 ≤ 0 * ‖f x‖ ^ 2
  --> u1 : (∑ a, (fderiv ℝ (G.u a) x) (ev i 1) ^ 2) * ‖f x‖ ^ 2 ≤ (2.0001 / d) ^ 2 / (↑M - 10) * ‖f x‖ ^ 2
  --> u2 : (∑ a, (fderiv ℝ (G.u a) x) (ev i 2) ^ 2) * ‖f x‖ ^ 2 ≤ 0 * ‖f x‖ ^ 2
  --> ⊢ (‖D b f i 0 x‖ ^ 2 + (∑ a, (fderiv ℝ (G.u a) x) (ev i 0) ^ 2) * ‖f x‖ ^ 2 + (… + … * (2 * s * JJ (f x) (D b f i 0 x))) + (‖D b f i 1 x‖ ^ 2 + (∑ a, (fderiv ℝ (G.u a) x) (ev i 1) ^ 2) * ‖f x‖ ^ 2 + 0) + (‖D b f i 2 x‖ ^ 2 + (∑ a, (fderiv ℝ (G.u a) x) (ev i 2) ^ 2) * ‖f x‖ ^ 2 + 0)) / (2 * 1) ≤ (‖D b f i 0 x‖ ^ 2 + ‖D b f i 1 x‖ ^ 2 + ‖D b f i 2 x‖ ^ 2) / (2 * 1) + η / 2 * ‖D b f i 0 x‖ ^ 2 + C * ‖f x‖ ^ 2 / 10
  linarith [le_of_abs_le j,mul_le_mul_of_nonneg_right hC n]
 have q := sum_le_sum fun i (_:i∈univ) => p i
 --> q : ∑ i, ∑ a, ∑ k, ‖D (b + s) (fun x => G.F s a x * f x) i k x‖ ^ 2 / (2 * 1) ≤ ∑ i, (∑ k, ‖D b f i k x‖ ^ 2 / (2 * 1) + η / 2 * ‖D b f i 0 x‖ ^ 2 + C * ‖f x‖ ^ 2 / 10)
 rw [sum_comm] at q
 --> q : ∑ y, ∑ x_1, ∑ k, ‖D (b + s) (fun x => G.F s y x * f x) x_1 k x‖ ^ 2 / (2 * 1) ≤ …
 simp only [Pi.add_apply,en,sum_add_distrib,←mul_sum,G.Fn H,sum_const,card_univ,Fintype.card_fin,nsmul_eq_mul] at q ⊢
 --> q : … ≤ ∑ x_1, ∑ k, ‖D b f x_1 k x‖ ^ 2 / (2 * 1) + η / 2 * ∑ i, ‖D b f i 0 x‖ ^ 2 + ↑10 * (C * ‖f x‖ ^ 2 / 10)
 --> ⊢ ∑ x_1, ∑ i, ∑ k, ‖D (b + s) (fun x => G.F s x_1 x * f x) i k x‖ ^ 2 / (2 * 1) + mol.potential x * ‖f x‖ ^ 2 ≤ ∑ i, ∑ k, ‖D b f i k x‖ ^ 2 / (2 * 1) + mol.potential x * ‖f x‖ ^ 2 + η / 2 * ∑ i, ‖D b f i 0 x‖ ^ 2 + C * ‖f x‖ ^ 2
 push_cast at q; /-> q : … ≤ … + 10 * (C * ‖f x‖ ^ 2 / 10) -/ linarith
end Good
lemma kin (f:X → ℝ) (x) : kinetic mol.mass f x=∑ i,∑ k,fderiv ℝ f x (ev i k)^2/(2*1) := rfl
lemma D0 (f i k x) : D 0 f i k x=fderiv ℝ f x (ev i k) := by fin_cases k <;> simp [D,Av]
lemma Dr {f:X → ℝ} (s:Sm f) (i k x) : D 0 (fun x => f x) i k x=(fderiv ℝ f x (ev i k):ℝ) := by
 rw [D0]; /-> ⊢ (fderiv ℝ (fun x => ↑(f x)) x) (ev i k) = ↑((fderiv ℝ f x) (ev i k)) -/ exact (line (Complex.ofRealCLM.contDiff.comp s) x _).unique (line s x _).ofReal_comp
structure RG (f:X → ℝ) : Prop where
 s : Sm f
 c : HasCompactSupport f
 p : Pauli 5 f
lemma RG.g {f} (h:RG f) : Good fun x => f x := ⟨Complex.ofRealCLM.contDiff.comp h.s,h.c.comp_left Complex.ofReal_zero,fun i j a b x => by simp [h.p i j a b]⟩
lemma RG.e {f} (h:RG f) : en 0 (fun x => f x)=fun x => kinetic mol.mass f x+mol.potential x*f x^2 := by
 ext x; /-> x : X  ⊢ en 0 (fun x => ↑(f x)) x = kinetic mol.mass f x + mol.potential x * f x ^ 2 -/ simp only [en,Dr h.s,kin,Complex.norm_real,Real.norm_eq_abs,sq_abs]
lemma RG.i {f} (h:RG f) : Integrable fun x => kinetic mol.mass f x+mol.potential x*f x^2 := h.e ▸ h.g.ei 0
lemma st {f} (h:mol.IsState f) : Good (fun x => f x) ∧ NN (fun x => f x)=1 ∧ Q 0 (fun x => f x)=mol.energy f := by
 have r : RG f := ⟨h.1,h.2.1,h.2.2.1⟩
 exact ⟨r.g,by simpa [NN] using h.2.2.2,by rw [Q,r.e]; /-> ⊢ ∫ (x : X), (fun x => kinetic mol.mass f x + mol.potential x * f x ^ 2) x = mol.energy f -/ rfl⟩
lemma Good.lb {f} (h:Good f) (n:NN f=1) (b) : En-531.5 ≤ Q b f := by
 have := h.tx b
 --> this : (∑ i, T b f i 0) / 2 ≤ Q b f + (531.5 - En) * NN f
 have p : 0 ≤ ∑ i,T b f i 0 := by unfold T; /-> ⊢ 0 ≤ ∑ i, ∫ (x : X), ‖D b f i 0 x‖ ^ 2 -/ positivity
 rw [n] at this; /-> this : (∑ i, T b f i 0) / 2 ≤ Q b f + (531.5 - En) * 1 -/ linarith
lemma nrm {n:ℝ} (h:0<n) : ∃ c:ℝ,c^2=n⁻¹ := ⟨_,Real.sq_sqrt (by positivity)⟩
lemma RG.nm {f} (h:RG f) (p:0<∫ x,f x^2) : ∃ g,mol.IsState g ∧ mol.energy g=(∫ x,f x^2)⁻¹*mol.energy f := by
 obtain ⟨c,e⟩ := nrm p
 --> c : ℝ;  e : c ^ 2 = (∫ (x : X), f x ^ 2)⁻¹
 have s : Sm fun x => c*f x := contDiff_const.mul h.s
 refine ⟨fun x => c*f x,⟨s,h.c.mul_left,fun i j a b x => by simp [h.p i j a b],by simp [mul_pow,integral_const_mul,e,p.ne']⟩,?_⟩
 --> ⊢ (mol.energy fun x => c * f x) = (∫ (x : X), f x ^ 2)⁻¹ * mol.energy f
 have d (x v) := (line s x v).unique ((line h.s x v).const_mul c)
 --> d : ∀ (x v : X), (fderiv ℝ (fun x => c * f x) x) v = c * (fderiv ℝ f x) v
 unfold Particles.energy
 --> ⊢ ∫ (x : Fin 10 → Space), kinetic mol.mass (fun x => c * f x) x + mol.potential x * (fun x => c * f x) x ^ 2 = (∫ (x : X), f x ^ 2)⁻¹ * ∫ (x : Fin 10 → Space), kinetic mol.mass f x + mol.potential x * f x ^ 2
 rw [←e,←integral_const_mul]; congr 1; ext x
 --> x : Fin 10 → Space  ⊢ … = c ^ 2 * (kinetic mol.mass f x + mol.potential x * f x ^ 2)
 simp only [kin,d,mul_pow,mul_div_assoc,←mul_sum]; /-> ⊢ c ^ 2 * ∑ i, ∑ i_1, (fderiv ℝ f x) (ev i i_1) ^ 2 / (2 * 1) + mol.potential x * (c ^ 2 * f x ^ 2) = c ^ 2 * (∑ i, ∑ k, (fderiv ℝ f x) (ev i k) ^ 2 / (2 * 1) + mol.potential x * f x ^ 2) -/ ring
lemma RG.v {f} (h:RG f) : mol.groundEnergy*(∫ x,f x^2) ≤ mol.energy f := by
 rcases (show 0 ≤ ∫ x,f x^2 by positivity).eq_or_lt with z|p
 --> z : 0 = ∫ (x : X), f x ^ 2
 · have : f=fun _ => 0 := by
    ext x; by_contra n
    --> x : X;  n : ¬f x = 0  ⊢ False
    have := h.g.nc.integral_pos_of_hasCompactSupport_nonneg_nonzero (μ:=volume) (x:=x) h.g.ns (fun _ => sq_nonneg _) (by simpa using n)
    --> this : 0 < ∫ (x : X), ‖↑(f x)‖ ^ 2
    simp [←z] at this
   --> this : f = fun x => 0
   simp [this,Particles.energy,kinetic]
 --> p : 0 < ∫ (x : X), f x ^ 2
 obtain ⟨g,a,b⟩ := h.nm p
 --> g : (Fin 10 → Space) → ℝ;  a : mol.IsState g
 --> b : mol.energy g = (∫ (x : X), f x ^ 2)⁻¹ * mol.energy f
 rw [mul_comm,←le_inv_mul_iff₀ p]
 --> ⊢ mol.groundEnergy ≤ (∫ (x : X), f x ^ 2)⁻¹ * mol.energy f
 refine csInf_le ⟨En-531.5,?_⟩ ⟨g,a,b⟩
 --> ⊢ En - 531.5 ∈ lowerBounds (mol.energy '' {ψ | mol.IsState ψ})
 rintro _ ⟨u,k,rfl⟩
 --> u : (Fin 10 → Space) → ℝ;  k : u ∈ {ψ | mol.IsState ψ}  ⊢ En - 531.5 ≤ mol.energy u
 obtain ⟨a,b,c⟩ := st k
 --> a : Good fun x => ↑(u x);  b : (NN fun x => ↑(u x)) = 1;  c : (Q 0 fun x => ↑(u x)) = mol.energy u
 exact c ▸ a.lb b 0
lemma v0 (f) (h:Good f) : mol.groundEnergy*NN f ≤ Q 0 f := by
 have a : RG fun x => (f x).re := ⟨Complex.reCLM.contDiff.comp h.s,h.c.comp_left Complex.zero_re,h.re⟩
 have b : RG fun x => (f x).im := ⟨Complex.imCLM.contDiff.comp h.s,h.c.comp_left Complex.zero_im,h.im⟩
 have l := add_le_add a.v b.v
 --> l : (mol.groundEnergy * ∫ (x : X), (f x).re ^ 2) + mol.groundEnergy * ∫ (x : X), (f x).im ^ 2 ≤ (mol.energy fun x => (f x).re) + mol.energy fun x => (f x).im
 unfold Particles.energy at l
 --> l : … ≤ (∫ (x : Fin 10 → Space), kinetic mol.mass (fun x => (f x).re) x + mol.potential x * (fun x => (f x).re) x ^ 2) + ∫ (x : Fin 10 → Space), kinetic mol.mass (fun x => (f x).im) x + mol.potential x * (fun x => (f x).im) x ^ 2
 rw [←mul_add,←integral_add a.i b.i,←integral_add (by simpa using a.g.ni) (by simpa using b.g.ni)] at l
 --> l : mol.groundEnergy * ∫ (a : X), (f a).re ^ 2 + (f a).im ^ 2 ≤ ∫ (a : Fin 10 → Space), kinetic mol.mass (fun x => (f x).re) a + mol.potential a * (f a).re ^ 2 + (kinetic mol.mass (fun x => (f x).im) a + mol.potential a * (f a).im ^ 2)
 simp only [NN,nsq]; refine l.trans_eq ?_
 --> ⊢ ∫ (a : Fin 10 → Space), kinetic mol.mass (fun x => (f x).re) a + mol.potential a * (f a).re ^ 2 + (kinetic mol.mass (fun x => (f x).im) a + mol.potential a * (f a).im ^ 2) = Q 0 f
 unfold Q; congr 1; ext x
 --> x : Fin 10 → Space
 --> ⊢ kinetic mol.mass (fun x => (f x).re) x + mol.potential x * (f x).re ^ 2 + (kinetic mol.mass (fun x => (f x).im) x + mol.potential x * (f x).im ^ 2) = en 0 f x
 have d (v) := (line a.s x v).unique (Complex.reCLM.hasFDerivAt.comp_hasDerivAt 0 (line h.s x v))
 --> d : ∀ (v : X), (fderiv ℝ (fun x => (f x).re) x) v = Complex.reCLM ((fderiv ℝ f x) v)
 have e (v) := (line b.s x v).unique (Complex.imCLM.hasFDerivAt.comp_hasDerivAt 0 (line h.s x v))
 --> e : ∀ (v : X), (fderiv ℝ (fun x => (f x).im) x) v = Complex.imCLM ((fderiv ℝ f x) v)
 simp only [en,kin,D0,nsq,d,e,add_div,sum_add_distrib,Complex.reCLM_apply,Complex.imCLM_apply]; /-> ⊢ ∑ x_1, ∑ x_2, ((fderiv ℝ f x) (ev x_1 x_2)).re ^ 2 / (2 * 1) + mol.potential x * (f x).re ^ 2 + (∑ x_1, ∑ x_2, ((fderiv ℝ f x) (ev x_1 x_2)).im ^ 2 / (2 * 1) + mol.potential x * (f x).im ^ 2) = ∑ x_1, ∑ x_2, ((fderiv ℝ f x) (ev x_1 x_2)).re ^ 2 / (2 * 1) + ∑ x_1, ∑ x_2, ((fderiv ℝ f x) (ev x_1 x_2)).im ^ 2 / (2 * 1) + mol.potential x * ((f x).re ^ 2 + (f x).im ^ 2) -/ ring
lemma ex : ∃ f,mol.IsState f := by
 let z : X := fun i => !₂[(i:ℕ),0,0]
 let b : ContDiffBump (0:Space) := ⟨‖z‖+1,‖z‖+2,by positivity,by linarith⟩
 let f (x:X) := (Matrix.vandermonde fun i => x i 0).det*∏ i,b (x i)
 have h : RG f := by
  refine ⟨ContDiff.mul ?_ (contDiff_prod fun i _ => b.contDiff.comp (by fun_prop)),?_,?_⟩
  --> ⊢ ContDiff ℝ ↑⊤ fun x => (Matrix.vandermonde fun i => (x i).ofLp 0).det
  · simp only [Matrix.det_vandermonde]
    --> ⊢ ContDiff ℝ ↑⊤ fun x => ∏ i, ∏ j > i, ((x j).ofLp 0 - (x i).ofLp 0)
    exact contDiff_prod fun i _ => contDiff_prod fun j _ => by fun_prop
  --> ⊢ HasCompactSupport f
  · refine HasCompactSupport.intro (isCompact_univ_pi fun _ => b.hasCompactSupport) fun x hx => ?_
    --> x : X;  hx : x ∉ Set.univ.pi fun x => tsupport ↑b  ⊢ f x = 0
    rw [Set.mem_univ_pi,not_forall] at hx
    --> hx : ∃ x_1, x x_1 ∉ tsupport ↑b
    obtain ⟨i,hi⟩ := hx
    --> i : Fin 10;  hi : x i ∉ tsupport ↑b
    exact mul_eq_zero_of_right _ (prod_eq_zero (mem_univ i) (image_eq_zero_of_notMem_tsupport hi))
  --> ⊢ Pauli 5 f
  · intro i j n _ x
    --> i j : Fin 10;  n : i ≠ j;  a✝ : ↑i < 5 ↔ ↑j < 5;  x : Fin 10 → Space
    --> ⊢ f (x ∘ ⇑(Equiv.swap i j)) = -f x
    have e : (Matrix.vandermonde fun k => x (Equiv.swap i j k) 0)=(Matrix.vandermonde fun k => x k 0).submatrix (Equiv.swap i j) id := rfl
    simp only [f,Function.comp]
    --> ⊢ (Matrix.vandermonde fun i_1 => (x ((Equiv.swap i j) i_1)).ofLp 0).det * ∏ x_1, ↑b (x ((Equiv.swap i j) x_1)) = -((Matrix.vandermonde fun i => (x i).ofLp 0).det * ∏ i, ↑b (x i))
    rw [e,Matrix.det_permute,Equiv.prod_comp (Equiv.swap i j) fun k => b (x k),Equiv.Perm.sign_swap n]; /-> ⊢ ↑↑(-1) * (Matrix.vandermonde fun k => (x k).ofLp 0).det * ∏ i, ↑b (x i) = … -/ simp
 have n : f z≠0 := mul_ne_zero (Matrix.det_vandermonde_ne_zero_iff.2 fun i j e => Fin.ext (by simpa [z] using e)) (prod_ne_zero_iff.2 fun i _ => by
  --> i : Fin 10;  x✝ : i ∈ univ  ⊢ ↑b (z i) ≠ 0
  rw [b.one_of_mem_closedBall (mem_closedBall_zero_iff.2 ((norm_le_pi_norm z i).trans (by simp [b])))]; /-> ⊢ 1 ≠ 0 -/ simp)
 clear_value f
 have := h.g.nc.integral_pos_of_hasCompactSupport_nonneg_nonzero (μ:=volume) (x:=z) h.g.ns (fun _ => sq_nonneg _) (by simpa using n)
 --> this : 0 < ∫ (x : X), ‖↑(f x)‖ ^ 2
 exact (h.nm (by simpa using this)).imp fun _ => And.left
lemma e0 : mol.groundEnergy ≤ En := by
 obtain ⟨f,s,c,p,n⟩ := ex
 --> f : (Fin 10 → Space) → ℝ;  s : ContDiff ℝ (↑⊤) f;  c : HasCompactSupport f;  p : mol.Allowed f
 --> n : ∫ (x : Fin 10 → Space), f x ^ 2 = 1
 have h : RG f := ⟨s,c,p⟩
 have I : Integrable fun x => f x^2 := by simpa using h.g.ni
 have J : Integrable fun x => Rp x*f x^2 := by simpa using Ri h.g.nc h.g.ns
 have K : Integrable fun x => kinetic mol.mass f x := by simpa [kin,Dr s] using integrable_finset_sum univ fun i _ => h.g.ki 0 i
 let F (t:ℝ) := t^2*(∫ x,kinetic mol.mass f x)+t*(∫ x,Rp x*f x^2)+En
 have L : Tendsto F (𝓝 0) (𝓝 En) := Continuous.tendsto' (by fun_prop) _ _ (by simp [F])
 refine ge_of_tendsto (x:=𝓝[>] 0) (L.mono_left nhdsWithin_le_nhds) (eventually_nhdsWithin_of_forall fun t (ht:0<t) => ?_)
 --> t : ℝ;  ht : 0 < t  ⊢ mol.groundEnergy ≤ F t
 have g : RG fun x => f (t•x) := ⟨s.comp (by fun_prop),c.comp_smul ht.ne',fun i j a b x => p i j a b (t•x)⟩
 let W (x) := t^2*kinetic mol.mass f x+t*(Rp x*f x^2)+En*f x^2
 have U : Integrable fun x => t^2*kinetic mol.mass f x+t*(Rp x*f x^2) := (K.const_mul _).add (J.const_mul _)
 have w : Integrable W := U.add (I.const_mul _)
 have e : ∫ x,W x=F t := by
  simp only [W]; rw [integral_add U (I.const_mul _),integral_add (K.const_mul _) (J.const_mul _)]
  --> ⊢ ((∫ (a : Fin 10 → Space), t ^ 2 * kinetic mol.mass f a) + ∫ (a : Fin 10 → Space), t * (Rp a * f a ^ 2)) + ∫ (a : Fin 10 → Space), En * f a ^ 2 = F t
  simp only [integral_const_mul,n,mul_one,F]
 have l := g.v.trans (integral_mono g.i (w.comp_smul ht.ne') fun x => by
  --> x : Fin 10 → Space
  --> ⊢ kinetic mol.mass (fun x => f (t • x)) x + mol.potential x * (fun x => f (t • x)) x ^ 2 ≤ W (t • x)
  have r : t*Rp (t•x)=Rp x := by
   simp only [Rp,mul_sum,Pi.smul_apply,←smul_sub,norm_smul,Real.norm_of_nonneg ht.le,←mul_div_assoc,mul_div_mul_left _ _ ht.ne']
  have d (v) : fderiv ℝ (fun x => f (t•x)) x v=t*fderiv ℝ f (t•x) v := by rw [fderiv_comp_smul]; /-> ⊢ (t • fderiv ℝ f (t • x)) v = t * (fderiv ℝ f (t • x)) v -/ rfl
  simp only [W,kin,d,mul_pow,mul_div_assoc,←mul_sum,Ve,←r]
  --> ⊢ t ^ 2 * ∑ i, ∑ i_1, (fderiv ℝ f (t • x)) (ev i i_1) ^ 2 / (2 * 1) + (t * Rp (t • x) - ∑ i, At (x i) + En) * f (t • x) ^ 2 ≤ t ^ 2 * ∑ i, ∑ k, (fderiv ℝ f (t • x)) (ev i k) ^ 2 / (2 * 1) + t * (Rp (t • x) * f (t • x) ^ 2) + En * f (t • x) ^ 2
  linarith [mul_nonneg (sum_nonneg fun i (_:i∈univ) => A0 (x i)) (sq_nonneg (f (t•x)))])
 --> l : mol.groundEnergy * ∫ (x : X), f (t • x) ^ 2 ≤ ∫ (x : Fin 10 → Space), W (t • x)
 rw [Measure.integral_comp_smul volume W,Measure.integral_comp_smul volume (fun x => f x^2),n,e,smul_eq_mul,smul_eq_mul,mul_one,mul_comm] at l
 --> l : |(t ^ Module.finrank ℝ (Fin 10 → Space))⁻¹| * mol.groundEnergy ≤ |(t ^ Module.finrank ℝ (Fin 10 → Space))⁻¹| * F t
 exact le_of_mul_le_mul_left l (by positivity)
def SB (b:ℝ) := {E | ∃ f,Good f ∧ NN f=1 ∧ E=Q b f}
lemma vb (b f) (h:Good f) : sInf (SB b)*NN f ≤ Q b f := by
 rcases (show 0 ≤ NN f by unfold NN; positivity).eq_or_lt with z|p
 --> z : 0 = NN f
 · have : f=fun _ => 0 := by
    ext x; by_contra n
    --> x : X;  n : ¬f x = 0  ⊢ False
    exact (h.nc.integral_pos_of_hasCompactSupport_nonneg_nonzero (μ:=volume) (x:=x) h.ns (fun _ => sq_nonneg _) (by simpa using n)).ne z
   --> this : f = fun x => 0
   simp [this,NN,Q,en,D]
 --> p : 0 < NN f
 obtain ⟨c,e⟩ := nrm p
 --> c : ℝ;  e : c ^ 2 = (NN f)⁻¹
 have s : Sm fun x => (c:ℂ)*f x := contDiff_const.mul h.s
 have m (z:ℂ) : ‖c*z‖^2=(NN f)⁻¹*‖z‖^2 := by simp [mul_pow,e]
 rw [mul_comm,←le_inv_mul_iff₀ p]
 --> ⊢ sInf (SB b) ≤ (NN f)⁻¹ * Q b f
 refine csInf_le ⟨En-531.5,by rintro _ ⟨g,a,n,rfl⟩; exact a.lb n b⟩ ⟨_,⟨s,h.c.mul_left,fun i j a b x => by simp [h.p i j a b]⟩,?_,?_⟩
 --> ⊢ (NN fun x => ↑c * f x) = 1
 · rw [NN]; simp only [m,integral_const_mul]; /-> ⊢ (NN f)⁻¹ * ∫ (a : X), ‖f a‖ ^ 2 = 1 -/ exact inv_mul_cancel₀ p.ne'
 --> ⊢ (NN f)⁻¹ * Q b f = Q b fun x => ↑c * f x
 have d (i k x) : D b (fun x => c*f x) i k x=c*D b f i k x := by
  rw [D,D,(line s x _).unique ((line h.s x _).const_mul (c:ℂ))]; /-> ⊢ ↑c * (fderiv ℝ f x) (ev i k) + Complex.I * ↑((Av b (x i)).ofLp k) * (↑c * f x) = ↑c * ((fderiv ℝ f x) (ev i k) + Complex.I * ↑((Av b (x i)).ofLp k) * f x) -/ ring
 unfold Q; rw [←integral_const_mul]; congr 1; ext x
 --> x : X  ⊢ (NN f)⁻¹ * en b f x = en b (fun x => ↑c * f x) x
 simp only [en,d,m,mul_div_assoc,←mul_sum]; /-> ⊢ (NN f)⁻¹ * (∑ i, ∑ k, ‖D b f i k x‖ ^ 2 / (2 * 1) + mol.potential x * ‖f x‖ ^ 2) = (NN f)⁻¹ * ∑ i, ∑ i_1, ‖D b f i i_1 x‖ ^ 2 / (2 * 1) + mol.potential x * ((NN f)⁻¹ * ‖f x‖ ^ 2) -/ ring
lemma qe : quantity=sInf (SB 0.017)-mol.groundEnergy := by
 unfold quantity energyInField
 --> ⊢ ((molecule 10 5 nuclei).magneticEnergy fun r => !₂[-17e-3 * r.ofLp 1 / 2, 17e-3 * r.ofLp 0 / 2, 0]) + 17e-3 * (↑5 - ↑10 / 2) - (molecule 10 5 nuclei).groundEnergy = sInf (SB 17e-3) - mol.groundEnergy
 rw [show ((5:ℕ):ℝ)-((10:ℕ):ℝ)/2=0 by norm_num,mul_zero,add_zero]
 --> ⊢ … - (molecule 10 5 nuclei).groundEnergy = sInf (SB 17e-3) - mol.groundEnergy
 refine congrArg (fun s => sInf s-mol.groundEnergy) (Set.ext fun E => ⟨?_,?_⟩)
 --> E : ℝ  ⊢ (long)
 · rintro ⟨f,s,c,r,m,n,e⟩
   --> f : (Fin 10 → Space) → ℂ;  s : ContDiff ℝ (↑⊤) f;  c : HasCompactSupport f
   --> r : (molecule 10 5 nuclei).Allowed fun x => (f x).re
   --> m : (molecule 10 5 nuclei).Allowed fun x => (f x).im;  n : ∫ (x : Fin 10 → Space), ‖f x‖ ^ 2 = 1
   --> e : E = ∫ (x : Fin 10 → Space), ∑ i, ∑ k, ‖(fderiv ℝ f x) (Pi.single i (EuclideanSpace.single k 1)) + Complex.I * ↑(((fun r => !₂[-17e-3 * r.ofLp 1 / 2, 17e-3 * r.ofLp 0 / 2, 0]) (x i)).ofLp k) * f x‖ ^ 2 / (2 * (molecule 10 5 nuclei).mass i) + (molecule 10 5 nuclei).potential x * ‖f x‖ ^ 2
   --> ⊢ E ∈ SB 17e-3
   exact ⟨f,⟨s,c,fun i j a b x => Complex.ext (r i j a b x) (m i j a b x)⟩,n,e⟩
 --> E : ℝ  ⊢ (long)
 · rintro ⟨f,h,n,e⟩
   --> f : X → ℂ;  h : Good f;  n : NN f = 1;  e : E = Q 17e-3 f  ⊢ (long)
   exact ⟨f,h.s,h.c,h.re,h.im,n,e⟩
lemma upp : sInf (SB 0.017)-0.8074 ≤ mol.groundEnergy := by
 refine le_csInf (Set.Nonempty.image _ ex) ?_
 --> ⊢ ∀ b ∈ mol.energy '' {ψ | mol.IsState ψ}, sInf (SB 17e-3) - 0.8074 ≤ b
 rintro _ ⟨f,h,rfl⟩
 --> f : (Fin 10 → Space) → ℝ;  h : f ∈ {ψ | mol.IsState ψ}  ⊢ sInf (SB 17e-3) - 0.8074 ≤ mol.energy f
 obtain ⟨g,n,e⟩ := st h
 --> g : Good fun x => ↑(f x);  n : (NN fun x => ↑(f x)) = 1;  e : (Q 0 fun x => ↑(f x)) = mol.energy f
 have := g.cmp 30 1.574 0 0.017 (sInf (SB 0.017)) 0 0 0.8074 (by norm_num) (by norm_num) (by rw [zero_add]; exact vb _) (fun i x => by simp [Dr h.1,JJ]) (by norm_num)
 --> this : (sInf (SB 17e-3) * NN fun x => ↑(f x)) ≤ (Q 0 fun x => ↑(f x)) + 0 / 2 * ∑ i, T 0 (fun x => ↑(f x)) i 0 + 0.8074 * NN fun x => ↑(f x)
 rw [n,e] at this; /-> this : sInf (SB 17e-3) * 1 ≤ mol.energy f + 0 / 2 * ∑ i, T 0 (fun x => ↑(f x)) i 0 + 0.8074 * 1 -/ linarith
lemma low : mol.groundEnergy-3.9496 ≤ sInf (SB 0.017) := by
 obtain ⟨u,k⟩ := ex
 --> u : (Fin 10 → Space) → ℝ;  k : mol.IsState u
 refine le_csInf ⟨_,_,(st k).1,(st k).2.1,rfl⟩ ?_
 --> ⊢ ∀ b ∈ SB 17e-3, mol.groundEnergy - 3.9496 ≤ b
 rintro _ ⟨f,h,n,rfl⟩
 --> f : X → ℂ;  h : Good f;  n : NN f = 1  ⊢ mol.groundEnergy - 3.9496 ≤ Q 17e-3 f
 have := h.cmp 500 0.161 0.017 (-0.017) mol.groundEnergy (4301/280000/10.27) (4301/280000*10.27) 3.1603 (by norm_num) (by norm_num) (by rw [add_neg_cancel]; exact v0) (fun i x => by
  --> i : Fin 10;  x : X
  --> ⊢ 11 * (0.161 * ↑500 / 2) / (↑500 - 10) * |2 * -17e-3 * JJ (f x) (D 17e-3 f i 0 x)| ≤ 4301 / 280000 / 10.27 * ‖D 17e-3 f i 0 x‖ ^ 2 + 4301 / 280000 * 10.27 * ‖f x‖ ^ 2
  generalize D _ f i 0 x=w
  --> w : ℂ
  --> ⊢ … * |2 * -17e-3 * JJ (f x) w| ≤ 4301 / 280000 / 10.27 * ‖w‖ ^ 2 + 4301 / 280000 * 10.27 * ‖f x‖ ^ 2
  generalize f x=z
  --> z : ℂ
  --> ⊢ … * |2 * -17e-3 * JJ z w| ≤ 4301 / 280000 / 10.27 * ‖w‖ ^ 2 + 4301 / 280000 * 10.27 * ‖z‖ ^ 2
  have : |JJ z w| ≤ (100/1027*‖w‖^2+1027/100*‖z‖^2)/2 := by
   rw [abs_le,JJ,nsq,nsq]
   --> ⊢ -((100 / 1027 * (w.re ^ 2 + w.im ^ 2) + 1027 / 100 * (z.re ^ 2 + z.im ^ 2)) / 2) ≤ z.re * w.im - z.im * w.re ∧ z.re * w.im - z.im * w.re ≤ (100 / 1027 * (w.re ^ 2 + w.im ^ 2) + 1027 / 100 * (z.re ^ 2 + z.im ^ 2)) / 2
   constructor <;> linarith [sq_nonneg (1027*z.re+100*w.im),sq_nonneg (1027*z.re-100*w.im),sq_nonneg (1027*z.im+100*w.re),sq_nonneg (1027*z.im-100*w.re)]
  rw [abs_mul]; norm_num; linarith) (by norm_num)
 --> this : mol.groundEnergy * NN f ≤ Q 17e-3 f + 4301 / 280000 / 10.27 / 2 * ∑ i, T 17e-3 f i 0 + 3.1603 * NN f
 have t := h.tx 0.017
 --> t : (∑ i, T 17e-3 f i 0) / 2 ≤ Q 17e-3 f + (531.5 - En) * NN f
 rw [n] at this t
 --> this : mol.groundEnergy * 1 ≤ Q 17e-3 f + 4301 / 280000 / 10.27 / 2 * ∑ i, T 17e-3 f i 0 + 3.1603 * 1
 --> t : (∑ i, T 17e-3 f i 0) / 2 ≤ Q 17e-3 f + (531.5 - En) * 1
 norm_num at this t ⊢
 --> this : mol.groundEnergy ≤ Q (17 / 1000) f + 4301 / 5751200 * ∑ x, T (17 / 1000) f x 0 + 31603 / 10000
 --> t : (∑ x, T (17 / 1000) f x 0) / 2 ≤ Q (17 / 1000) f + (1063 / 2 - En)
 --> ⊢ mol.groundEnergy ≤ Q (17 / 1000) f + 4937 / 1250
 linarith [e0]
theorem main : Facts → Claim (-3.9496) ∧ ¬Claim (0.80741) := by
 intro _
 --> a✝ : Facts
 simp only [Claim,qe,not_le]
 --> ⊢ -3.9496 ≤ sInf (SB 17e-3) - mol.groundEnergy ∧ sInf (SB 17e-3) - mol.groundEnergy < 0.80741
 constructor <;> linarith [upp,low]
```
